# The shift of BeBH₂⁺ in a weak magnetic field: bounds proved in Lean

## Problem

I want rigorous lower and upper bounds on the change in the energy of the ion BeBH₂⁺ (SMILES [BeH][BH+]) when a magnetic field is switched on, in hartree. The field is uniform, along z, and of strength 0.017 in atomic units (one unit is 235,052 tesla). The change is the lowest energy with the field minus the lowest without it. In both, half of the spins point along z and half against it, so only the electrons' motion contributes. Otherwise the Hamiltonian is the nonrelativistic Coulomb one, with fixed point nuclei, and the energy includes their repulsion. The Lean file below gives their positions in bohr.

## Result

The exact value is between -0.3040402 and 0.304040201.

## The claim in Lean 4

```lean
import Mathlib

open MeasureTheory

abbrev Space := EuclideanSpace ℝ (Fin 3)

/-- `N` quantum particles: their masses, their potential energy, and a condition on their wave function. -/
structure Particles (N : ℕ) where
  mass : Fin N → ℝ
  potential : (Fin N → Space) → ℝ
  Allowed : ((Fin N → Space) → ℝ) → Prop

def Particles.IsState {N : ℕ} (S : Particles N) (ψ : (Fin N → Space) → ℝ) : Prop :=
  ContDiff ℝ (⊤ : ℕ∞) ψ ∧ HasCompactSupport ψ ∧ S.Allowed ψ ∧ ∫ x, ψ x ^ 2 = 1

noncomputable def kinetic {N : ℕ} (mass : Fin N → ℝ) (ψ : (Fin N → Space) → ℝ)
    (x : Fin N → Space) : ℝ :=
  ∑ i, ∑ k, fderiv ℝ ψ x (Pi.single i (EuclideanSpace.single k 1)) ^ 2 / (2 * mass i)

noncomputable def Particles.energy {N : ℕ} (S : Particles N) (ψ : (Fin N → Space) → ℝ) : ℝ :=
  ∫ x, (kinetic S.mass ψ x + S.potential x * ψ x ^ 2)

noncomputable def Particles.groundEnergy {N : ℕ} (S : Particles N) : ℝ :=
  sInf (S.energy '' {ψ | S.IsState ψ})

/-- The Pauli principle for electrons, of which the first `up` have spin up and the rest spin down. -/
def Pauli {N : ℕ} (up : ℕ) (ψ : (Fin N → Space) → ℝ) : Prop :=
  ∀ i j : Fin N, i ≠ j → (i.val < up ↔ j.val < up) → ∀ x, ψ (x ∘ Equiv.swap i j) = -ψ x

/-- The Coulomb energy of electrons at `x`, among nuclei given as (charge, position). -/
noncomputable def coulomb {N : ℕ} (nuclei : List (ℝ × Space)) (x : Fin N → Space) : ℝ :=
  ∑ i, ((∑ j ∈ Finset.Iio i, 1 / ‖x i - x j‖) - (nuclei.map fun n => n.1 / ‖x i - n.2‖).sum)

/-- The Coulomb repulsion of the nuclei, with each pair counted once. -/
noncomputable def nuclearRepulsion : List (ℝ × Space) → ℝ
  | [] => 0
  | n :: rest => (rest.map fun m => n.1 * m.1 / ‖n.2 - m.2‖).sum + nuclearRepulsion rest

/-- `N` electrons, `up` of them with spin up, among fixed nuclei. -/
noncomputable def molecule (N up : ℕ) (nuclei : List (ℝ × Space)) : Particles N where
  mass _ := 1
  potential x := coulomb nuclei x + nuclearRepulsion nuclei
  Allowed := Pauli up

/-- The same particles, with a further condition on their wave function. -/
def Particles.restrict {N : ℕ} (S : Particles N) (P : ((Fin N → Space) → ℝ) → Prop) : Particles N :=
  { S with Allowed := fun ψ => S.Allowed ψ ∧ P ψ }

/-- The same particles, with `V` added to their potential energy. -/
def Particles.perturb {N : ℕ} (S : Particles N) (V : (Fin N → Space) → ℝ) : Particles N :=
  { S with potential := fun x => S.potential x + V x }

/-- The energy levels, by the min-max principle. They are counted from 0, with multiplicity. -/
noncomputable def Particles.level {N : ℕ} (S : Particles N) (k : ℕ) : ℝ :=
  sInf {E | ∃ ψ : Fin (k + 1) → (Fin N → Space) → ℝ, ∀ c : Fin (k + 1) → ℝ, ∑ a, c a ^ 2 = 1 →
    S.IsState (∑ a, c a • ψ a) ∧ S.energy (∑ a, c a • ψ a) ≤ E}

noncomputable def mean {N : ℕ} (f ψ : (Fin N → Space) → ℝ) : ℝ :=
  ∫ x, f x * ψ x ^ 2

/-- The value of `A` in the ground state, or its least value if there are several: the lower limit of
`A ψ` as the energy of `ψ` tends to the lowest. -/
noncomputable def Particles.groundValue {N : ℕ} (S : Particles N) (A : ((Fin N → Space) → ℝ) → ℝ) : ℝ :=
  sSup {a | ∃ ε > 0, ∀ ψ, S.IsState ψ → S.energy ψ ≤ S.groundEnergy + ε → a ≤ A ψ}

/-- The lowest energy of particles of charge -1 in a magnetic field with vector potential `A`, without
their spins' energy. The wave function is complex. -/
noncomputable def Particles.magneticEnergy {N : ℕ} (S : Particles N) (A : Space → Space) : ℝ :=
  sInf {E | ∃ ψ : (Fin N → Space) → ℂ, ContDiff ℝ (⊤ : ℕ∞) ψ ∧ HasCompactSupport ψ ∧
    S.Allowed (fun x => (ψ x).re) ∧ S.Allowed (fun x => (ψ x).im) ∧ (∫ x, ‖ψ x‖ ^ 2) = 1 ∧
    E = ∫ x, ((∑ i, ∑ k, ‖fderiv ℝ ψ x (Pi.single i (EuclideanSpace.single k 1)) +
      Complex.I * (A (x i) k : ℝ) * ψ x‖ ^ 2 / (2 * S.mass i)) + S.potential x * ‖ψ x‖ ^ 2)}

/-- The lowest energy in a uniform field `B` along z, if `up` of the `N` electrons have spin along it. -/
noncomputable def energyInField (B : ℝ) (N up : ℕ) (nuclei : List (ℝ × Space)) : ℝ :=
  (molecule N up nuclei).magneticEnergy (fun r => !₂[-B * r 1 / 2, B * r 0 / 2, 0]) +
    B * ((up : ℝ) - (N : ℝ) / 2)

noncomputable def nuclei : List (ℝ × Space) :=
  [(4, !₂[-1.996, 0, 0]), (5, !₂[1.699, 0, 0]), (1, !₂[-4.46, 0, 0]),
   (1, !₂[3.947, 0, 0])]

noncomputable def quantity : ℝ :=
  energyInField 0.017 10 5 nuclei - (molecule 10 5 nuclei).groundEnergy

def Claim (bound : ℝ) : Prop :=
  bound ≤ quantity
```

No numerical facts are assumed, so `Facts` below is just `True`.

## Proof

Comments that start with `-->` or `/->` are Lean's own output: what is new in the first goal and its hypotheses before the next tactic, apart from very long entries. In them, … is a subterm that hasn't changed since that goal or hypothesis was last shown.

```lean
set_option maxHeartbeats 1000000
noncomputable section
open Finset Filter Topology
abbrev X := Fin 10 → Space
abbrev J := Fin 10 × Fin 3
def ee (j:J) : X := Pi.single j.1 (EuclideanSpace.single j.2 1)
section
variable {F:Type} [NormedAddCommGroup F] [NormedSpace ℝ F] {f:X→F}
notation "Sm" => ContDiff ℝ ((⊤:ℕ∞):WithTop ℕ∞)
def D (f:X→F) (x:X) (j:J) := fderiv ℝ f x (ee j)
lemma hd (h:Sm f) (x j) : HasDerivAt (fun t:ℝ=>f (x+t•ee j)) (D f x j) 0 :=
  (h.differentiable (by simp) x).hasFDerivAt.hasLineDerivAt (ee j)
lemma cD (h:Sm f) (j) : Continuous fun x=>D f x j :=
  (h.continuous_fderiv (by simp)).clm_apply continuous_const
lemma D0 {x} (h:x∉tsupport f) (j) : D f x j=0 := by
  simp [D,fderiv_of_notMem_tsupport ℝ h]
def Sy (f:X→F) := ∀ i j:Fin 10, (i.val<5 ↔ j.val<5) → ∀ x:X, f (x∘Equiv.swap i j)=f x
end
def mol := molecule 10 5 nuclei
def V := mol.potential
lemma ns (z:ℂ) : ‖z‖^2=z.re^2+z.im^2 := by rw [Complex.sq_norm,Complex.normSq_apply];ring
abbrev Cp := TopologicalSpace.Compacts X
structure St (K:Cp) (f:X→ℂ) : Prop where
  s : Sm f
  k : tsupport f ⊆ K
  p : ∀ i j:Fin 10, i≠j → (i.val<5 ↔ j.val<5) → ∀ x:X, f (x∘Equiv.swap i j)= -f x
  v : Integrable fun x=>V x*‖f x‖^2
def kin (A:X→J→ℝ) (f:X→ℂ) (x:X) := ∑ j, ‖D f x j+Complex.I*A x j*f x‖^2/2
def den (A:X→J→ℝ) (W:X→ℝ) (f:X→ℂ) (x:X) := kin A f x+V x*‖f x‖^2+W x*‖f x‖^2
variable {K:Cp} {f:X→ℂ} {A a b:X→J→ℝ} {W:X→ℝ}
lemma St.i (h:St K f) (c:Continuous W) (z:∀ x∉tsupport f,W x=0) : Integrable W :=
  c.integrable_of_hasCompactSupport (HasCompactSupport.intro K.isCompact fun x hx=>z x fun q=>hx (h.k q))
lemma St.ik (h:St K f) (c:Continuous A) : Integrable (kin A f) := by
  have := cD h.s
  --> this : ∀ (j : J), Continuous fun x => D f x j
  have := h.s.continuous
  --> this : Continuous f
  apply h.i (by unfold kin; /-> ⊢ Continuous fun x => ∑ j, ‖D f x j + Complex.I * ↑(A x j) * f x‖ ^ 2 / 2 -/ fun_prop)
  --> ⊢ ∀ x ∉ tsupport f, kin A f x = 0
  intro x hx; /-> x : X;  hx : x ∉ tsupport f -/ simp [kin,D0 hx,image_eq_zero_of_notMem_tsupport hx]
lemma St.iw (h:St K f) (c:Continuous W) : Integrable fun x=>W x*‖f x‖^2 := by
  have := h.s.continuous
  --> this : Continuous f
  apply h.i (by fun_prop)
  --> ⊢ ∀ x ∉ tsupport f, W x * ‖f x‖ ^ 2 = 0
  intro x hx; simp [image_eq_zero_of_notMem_tsupport hx]
lemma St.id (h:St K f) (c:Continuous A) (d:Continuous W) : Integrable (den A W f) :=
  ((h.ik c).add h.v).add (h.iw d)
lemma St.mul (h:St K f) {w:X→ℂ} (c:Continuous w) (s:∀ x∈K,ContDiffAt ℝ (⊤:ℕ∞) w x) (y:Sy w) : St K fun x=>w x*f x := by
  refine ⟨contDiff_iff_contDiffAt.2 fun x=>?_,tsupport_mul_subset_right.trans h.k,fun i j n e x=>by simp [h.p i j n e,y i j e],?_⟩
  --> x : X  ⊢ ContDiffAt ℝ (↑⊤) (fun x => w x * f x) x
  · by_cases q:x∈tsupport f
    --> q : x ∈ tsupport f
    · exact (s x (h.k q)).mul h.s.contDiffAt
    --> q : x ∉ tsupport f
    · apply (contDiffAt_const (c:=(0:ℂ))).congr_of_eventuallyEq
      --> ⊢ (fun x => w x * f x) =ᶠ[𝓝 x] fun x => 0
      filter_upwards [notMem_tsupport_iff_eventuallyEq.1 q] with z hz
      --> z : X;  hz : f z = 0 z  ⊢ w z * f z = 0
      simp [hz]
  --> ⊢ Integrable (fun x => V x * ‖w x * f x‖ ^ 2) volume
  · have := (h.v.integrableOn.mul_continuousOn (g':=fun x=>‖w x‖^2) (by fun_prop) K.isCompact).integrable_of_forall_notMem_eq_zero (fun x hx=>by simp [image_eq_zero_of_notMem_tsupport fun q=>hx (h.k q)])
    --> this : Integrable (fun x => V x * ‖f x‖ ^ 2 * ‖w x‖ ^ 2) volume
    refine this.congr (.of_forall fun x=>?_)
    --> x : X  ⊢ (fun x => V x * ‖f x‖ ^ 2 * ‖w x‖ ^ 2) x = (fun x => V x * ‖w x * f x‖ ^ 2) x
    simp only [norm_mul];/-> ⊢ V x * ‖f x‖ ^ 2 * ‖w x‖ ^ 2 = V x * (‖w x‖ * ‖f x‖) ^ 2 -/ ring
def LB (K A W) := ∀ f,St K f → 0≤∫ x,den A W f x
def Ach (K:Cp) (a:X→J→ℝ) (c:X→ℝ) := Continuous a ∧ Continuous c ∧ ∀ A W,Continuous A → Continuous W → LB K A W → LB K (A+a) (W+c)
lemma Ach.add {c d} (h:Ach K a c) (g:Ach K b d) : Ach K (a+b) (c+d) :=
  ⟨h.1.add g.1,h.2.1.add g.2.1,fun A W p q l=>by
    --> ⊢ LB K (A + (a + b)) (W + (c + d))
    rw [←add_assoc,←add_assoc];/-> ⊢ LB K (A + a + b) (W + c + d) -/ exact g.2.2 _ _ (p.add h.1) (q.add h.2.1) (h.2.2 _ _ p q l)⟩
lemma asum {a:ℕ→X→J→ℝ} {c:ℕ→X→ℝ} (h:∀ n,Ach K (a n) (c n)) (N) : Ach K (∑ n∈range N,a n) (∑ n∈range N,c n) := by
  induction N with
  --> ⊢ Ach K (∑ n ∈ range 0, a n) (∑ n ∈ range 0, c n)
  | zero => exact ⟨continuous_const,continuous_const,by simp⟩
  --> n : ℕ;  i : Ach K (∑ n ∈ range n, a n) (∑ n ∈ range n, c n)
  --> ⊢ Ach K (∑ n ∈ range (n + 1), a n) (∑ n ∈ range (n + 1), c n)
  | succ n i => simpa only [sum_range_succ] using i.add (h n)
lemma Ach.mono {c} {d:ℝ} (h:Ach K a c) (l:∀ x∈K,c x≤d) : Ach K a fun _=>d := by
  refine ⟨h.1,continuous_const,fun A W p q r f s=>(h.2.2 A W p q r f s).trans (integral_mono (s.id (p.add h.1) (q.add h.2.1)) (s.id (p.add h.1) (q.add continuous_const)) fun x=>?_)⟩
  --> A : X → J → ℝ;  W : X → ℝ;  p : Continuous A;  q : Continuous W;  r : LB K A W;  f : X → ℂ
  --> s : St K f;  x : X  ⊢ den (A + a) (W + c) f x ≤ den (A + a) (W + fun x => d) f x
  by_cases z:x∈tsupport f
  --> z : x ∈ tsupport f
  · have := l x (s.k z)
    --> this : c x ≤ d
    simp only [den,Pi.add_apply];/-> ⊢ kin (A + a) f x + V x * ‖f x‖ ^ 2 + (W x + c x) * ‖f x‖ ^ 2 ≤ kin (A + a) f x + V x * ‖f x‖ ^ 2 + (W x + d) * ‖f x‖ ^ 2 -/ gcongr
  --> z : x ∉ tsupport f
  · simp [den,image_eq_zero_of_notMem_tsupport z]
@[fun_prop] lemma smR : Sm (fun x:ℝ=>(x:ℂ)) := Complex.ofRealCLM.contDiff
def cr (w d:ℂ) := w.re*d.im-w.im*d.re
lemma alg (w d f p:ℂ) (r s A:ℝ) (h:r^2=1-(w.re^2+w.im^2)) (g:r*s= -(w.re*d.re+w.im*d.im)) (l:‖w‖^2≤1e-6) :
 ‖d*f+w*p+Complex.I*A*(w*f)‖^2/2+‖s*f+r*p+Complex.I*A*(r*f)‖^2/2 ≤ ‖p+Complex.I*(A+cr w d:ℝ)*f‖^2/2+0.500001*‖d‖^2*‖f‖^2 := by
  have e: ‖d*f+w*p+Complex.I*A*(w*f)‖^2+‖s*f+r*p+Complex.I*A*(r*f)‖^2 = ‖p+Complex.I*(A+cr w d:ℝ)*f‖^2+(‖d‖^2+s^2-cr w d^2)*‖f‖^2 := by
    simp only [ns];simp [cr]
    linear_combination ((p.re-A*f.im)^2+(p.im+A*f.re)^2)*h+2*(f.re*p.re+f.im*p.im)*g
  have t:(r*s)^2+cr w d^2=‖w‖^2*‖d‖^2 := by rw [g,ns,ns,cr];/-> ⊢ (-(w.re * d.re + w.im * d.im)) ^ 2 + (w.re * d.im - w.im * d.re) ^ 2 = (w.re ^ 2 + w.im ^ 2) * (d.re ^ 2 + d.im ^ 2) -/ ring
  rw [mul_pow,h,←ns] at t
  --> t : (1 - ‖w‖ ^ 2) * s ^ 2 + cr w d ^ 2 = ‖w‖ ^ 2 * ‖d‖ ^ 2
  have u:s^2-cr w d^2≤2e-6*‖d‖^2 := by
    nlinarith only [t,sq_nonneg (cr w d),sq_nonneg ‖d‖,mul_le_mul_of_nonneg_right l (sq_nonneg s),mul_le_mul_of_nonneg_right l (sq_nonneg ‖d‖)]
  nlinarith only [e,mul_le_mul_of_nonneg_right u (sq_nonneg ‖f‖)]
lemma qubit {w:X→ℂ} (s:Sm w) (y:Sy w) (l:∀ x∈K,‖w x‖^2≤1e-6) : Ach K (fun x j=>cr (w x) (D w x j)) (fun x=>0.500001*∑ j,‖D w x j‖^2) := by
  have c:=s.continuous
  --> c : Continuous w
  have := cD s
  --> this : ∀ (j : J), Continuous fun x => D w x j
  have c1:Continuous fun x j=>cr (w x) (D w x j) := by unfold cr;/-> ⊢ Continuous fun x j => (w x).re * (D w x j).im - (w x).im * (D w x j).re -/ fun_prop
  have c2:Continuous fun x=>0.500001*∑ j,‖D w x j‖^2 := by fun_prop
  refine ⟨c1,c2,fun A W p q L f h=>?_⟩
  --> A : X → J → ℝ;  W : X → ℝ;  p : Continuous A;  q : Continuous W;  L : LB K A W;  f : X → ℂ
  --> h : St K f
  --> ⊢ 0 ≤ ∫ (x : X), den (A + fun x j => cr (w x) (D w x j)) (W + fun x => 0.500001 * ∑ j, ‖D w x j‖ ^ 2) f x
  let r x:=√(1-‖w x‖^2)
  have po x (k:x∈K): 0<1-‖w x‖^2 := by linarith [l x k]
  have h1:=h.mul c (fun _ _=>s.contDiffAt) y
  --> h1 : St K fun x => w x * f x
  have h2:=h.mul (w:=fun x=>r x) (by fun_prop) (fun x k=>smR.contDiffAt.comp x ((contDiff_const.sub (s.norm_sq ℝ)).contDiffAt.sqrt (po x k).ne')) (fun i j e x=>by simp only [r,y i j e])
  --> h2 : St K fun x => ↑(r x) * f x
  have t:=add_nonneg (L _ h1) (L _ h2)
  --> t : 0 ≤ (∫ (x : X), den A W (fun x => w x * f x) x) + ∫ (x : X), den A W (fun x => ↑(r x) * f x) x
  rw [←integral_add (h1.id p q) (h2.id p q)] at t
  --> t : 0 ≤ ∫ (a : X), den A W (fun x => w x * f x) a + den A W (fun x => ↑(r x) * f x) a
  refine t.trans (integral_mono ((h1.id p q).add (h2.id p q)) (h.id (p.add c1) (q.add c2)) fun x=>?_)
  --> x : X  ⊢ den A W (fun x => w x * f x) x + den A W (fun x => ↑(r x) * f x) x ≤ …
  by_cases z:x∈tsupport f
  swap
  --> z : x ∉ tsupport f
  · have o (w:X→ℂ) j:D (fun x=>w x*f x) x j=0 := D0 (fun q=>z (tsupport_mul_subset_right q)) j
    simp [den,kin,o,D0 z,image_eq_zero_of_notMem_tsupport z]
  --> z : x ∈ tsupport f
  have P:=po x (h.k z)
  --> P : 0 < 1 - ‖w x‖ ^ 2
  have R:r x^2=1-‖w x‖^2 := Real.sq_sqrt P.le
  have R0:0<r x := Real.sqrt_pos.2 P
  have k:kin A (fun x=>w x*f x) x+kin A (fun x=>r x*f x) x≤kin (A+fun x j=>cr (w x) (D w x j)) f x+(0.500001*∑ j,‖D w x j‖^2)*‖f x‖^2 := by
    simp only [kin,mul_sum,sum_mul,←sum_add_distrib]
    --> ⊢ ∑ x_1, (‖D (fun x => w x * f x) x x_1 + Complex.I * ↑(A x x_1) * (w x * f x)‖ ^ 2 / 2 + ‖D (fun x => ↑(r x) * f x) x x_1 + Complex.I * ↑(A x x_1) * (↑(r x) * f x)‖ ^ 2 / 2) ≤ ∑ x_1, (‖D f x x_1 + Complex.I * ↑((A + fun x j => cr (w x) (D w x j)) x x_1) * f x‖ ^ 2 / 2 + 0.500001 * ‖D w x x_1‖ ^ 2 * ‖f x‖ ^ 2)
    refine sum_le_sum fun j _=>?_
    --> j : J;  x✝ : j ∈ univ
    --> ⊢ ‖D (fun x => w x * f x) x j + Complex.I * ↑(A x j) * (w x * f x)‖ ^ 2 / 2 + ‖D (fun x => ↑(r x) * f x) x j + Complex.I * ↑(A x j) * (↑(r x) * f x)‖ ^ 2 / 2 ≤ ‖D f x j + Complex.I * ↑((A + fun x j => cr (w x) (D w x j)) x j) * f x‖ ^ 2 / 2 + 0.500001 * ‖D w x j‖ ^ 2 * ‖f x‖ ^ 2
    have d:=((hd s x j).norm_sq.const_sub 1).sqrt (by simpa using P.ne')
    --> d : HasDerivAt (fun y => √(1 - ‖w (x + y • ee j)‖ ^ 2)) (-(2 * inner ℝ (w (x + 0 • ee j)) (D w x j)) / (2 * √(1 - ‖w (x + 0 • ee j)‖ ^ 2))) 0
    rw [(hd h1.s x j).unique ((hd s x j).mul (hd h.s x j)),(hd h2.s x j).unique (d.ofReal_comp.mul (hd h.s x j))]
    --> ⊢ ‖D w x j * f (x + 0 • ee j) + w (x + 0 • ee j) * D f x j + Complex.I * ↑(A x j) * (w x * f x)‖ ^ 2 / 2 + ‖↑(-(2 * inner ℝ (w (x + 0 • ee j)) (D w x j)) / (2 * √(1 - ‖w (x + 0 • ee j)‖ ^ 2))) * f (x + 0 • ee j) + ↑√(1 - ‖w (x + 0 • ee j)‖ ^ 2) * D f x j + …‖ ^ 2 / 2 ≤ …
    simp only [zero_smul,add_zero]
    --> ⊢ ‖D w x j * f x + w x * D f x j + Complex.I * ↑(A x j) * (w x * f x)‖ ^ 2 / 2 + ‖↑(-(2 * inner ℝ (w x) (D w x j)) / (2 * √(1 - ‖w x‖ ^ 2))) * f x + ↑√(1 - ‖w x‖ ^ 2) * D f x j + …‖ ^ 2 / 2 ≤ …
    refine alg _ _ _ _ (r x) _ _ (by rw [R,ns]) ?_ (l x (h.k z))
    --> ⊢ r x * … = -((w x).re * (D w x j).re + (w x).im * (D w x j).im)
    change r x*(_/(2*r x))=_
    --> ⊢ r x * (-(2 * inner ℝ (w x) (D w x j)) / (2 * r x)) = -((w x).re * (D w x j).re + (w x).im * (D w x j).im)
    simp [Complex.inner];field_simp;/-> ⊢ -((D w x j).re * (w x).re + (D w x j).im * (w x).im) = -((D w x j).im * (w x).im) + -((D w x j).re * (w x).re) -/ try ring
  simp only [den,Pi.add_apply,norm_mul,mul_pow,Complex.norm_real,Real.norm_eq_abs,sq_abs,R]
  --> ⊢ kin A (fun x => w x * f x) x + V x * (‖w x‖ ^ 2 * ‖f x‖ ^ 2) + W x * (‖w x‖ ^ 2 * ‖f x‖ ^ 2) + (kin A (fun x => ↑(r x) * f x) x + V x * ((1 - ‖w x‖ ^ 2) * ‖f x‖ ^ 2) + W x * ((1 - ‖w x‖ ^ 2) * ‖f x‖ ^ 2)) ≤ kin (A + fun x j => cr (w x) (D w x j)) f x + V x * ‖f x‖ ^ 2 + (W x + 0.500001 * ∑ j, ‖D w x j‖ ^ 2) * ‖f x‖ ^ 2
  linarith
lemma osc {w:X→ℂ} (s:Sm w) (y:Sy w) (k:ℝ) (k0:0≤k) : Ach K (fun x j=>k*cr (w x) (D w x j)) (fun x=>0.500001*(k*∑ j,‖D w x j‖^2)) := by
  obtain ⟨M,m⟩:=K.isCompact.bddAbove_image (f:=fun x=>k*‖w x‖^2) (by have:=s.continuous;/-> this : Continuous w  ⊢ ContinuousOn (fun x => k * ‖w x‖ ^ 2) ↑K -/ fun_prop)
  --> M : ℝ;  m : M ∈ upperBounds ((fun x => k * ‖w x‖ ^ 2) '' ↑K)
  obtain ⟨N,n⟩:=exists_nat_gt (max 0 (M*1e6))
  --> N : ℕ;  n : max 0 (M * 1e6) < ↑N
  obtain ⟨n0,n⟩:=max_lt_iff.1 n
  --> n0 : 0 < ↑N;  n : M * 1e6 < ↑N
  obtain ⟨c,rfl⟩:∃ c:ℝ,k=N*c^2 := ⟨√(k/N),by rw [Real.sq_sqrt (by positivity)];/-> ⊢ k = ↑N * (k / ↑N) -/ field_simp⟩
  --> ⊢ Ach K (fun x j => ↑N * c ^ 2 * cr (w x) (D w x j)) fun x => 0.500001 * (↑N * c ^ 2 * ∑ j, ‖D w x j‖ ^ 2)
  have t:Sm fun x=>(c:ℂ)*w x := by fun_prop
  have d x j:=(hd t x j).unique ((hd s x j).const_mul (c:ℂ))
  --> d : ∀ (x : X) (j : J), D (fun x => ↑c * w x) x j = ↑c * D w x j
  have q:=qubit (K:=K) t (fun i j e x=>by simp only [y i j e]) (fun x h=>by
    --> x : X;  h : x ∈ K  ⊢ ‖↑c * w x‖ ^ 2 ≤ 1e-6
    have:=m ⟨x,h,rfl⟩
    --> this : (fun x => ↑N * c ^ 2 * ‖w x‖ ^ 2) x ≤ M
    simp only [norm_mul,mul_pow,Complex.norm_real,Real.norm_eq_abs,sq_abs] at *
    --> this : ↑N * c ^ 2 * ‖w x‖ ^ 2 ≤ M  ⊢ c ^ 2 * ‖w x‖ ^ 2 ≤ 1e-6
    apply le_of_mul_le_mul_left _ n0
    --> ⊢ ↑N * (c ^ 2 * ‖w x‖ ^ 2) ≤ ↑N * 1e-6
    linarith)
  --> q : Ach K (fun x j => cr (↑c * w x) (D (fun x => ↑c * w x) x j)) fun x => 0.500001 * ∑ j, ‖D (fun x => ↑c * w x) x j‖ ^ 2
  convert asum (fun _=>q) N using 1
  --> ⊢ … = ∑ n ∈ range N, fun x j => cr (↑c * w x) (D (fun x => ↑c * w x) x j)
  · ext x j;simp [d,cr];/-> x : X;  j : J  ⊢ ↑N * c ^ 2 * ((w x).re * (D w x j).im - (w x).im * (D w x j).re) = ↑N * (c * (w x).re * (c * (D w x j).im)) - ↑N * (c * (w x).im * (c * (D w x j).re)) -/ ring
  --> ⊢ (fun x => …) = ∑ n ∈ range N, fun x => 0.500001 * ∑ j, ‖D (fun x => ↑c * w x) x j‖ ^ 2
  · ext x;simp [d,mul_pow,←mul_sum];/-> x : X  ⊢ 0.500001 * (↑N * c ^ 2 * ∑ j, ‖D w x j‖ ^ 2) = ↑N * (0.500001 * (c ^ 2 * ∑ i, ‖D w x i‖ ^ 2)) -/ ring
lemma gau {u:X→ℝ} (s:Sm u) (y:Sy u) : Ach K (D u) (fun _=>0) := by
  refine ⟨continuous_pi (cD s),continuous_const,fun A W p q L f h=>?_⟩
  --> A : X → J → ℝ;  W : X → ℝ;  p : Continuous A;  q : Continuous W;  L : LB K A W;  f : X → ℂ
  --> h : St K f  ⊢ 0 ≤ ∫ (x : X), den (A + D u) (W + fun x => 0) f x
  have t:Sm fun x=>Complex.exp (u x*Complex.I) := by fun_prop
  have g:=h.mul t.continuous (fun _ _=>t.contDiffAt) (fun i j e x=>by simp only [y i j e])
  --> g : St K fun x => Complex.exp (↑(u x) * Complex.I) * f x
  refine (L _ g).trans_eq (congrArg _ (funext fun x=>?_))
  --> x : X
  --> ⊢ den A W (fun x => Complex.exp (↑(u x) * Complex.I) * f x) x = den (A + D u) (W + fun x => 0) f x
  simp only [den,kin,norm_mul,Complex.norm_exp_ofReal_mul_I,one_mul,Pi.add_apply,add_zero]
  --> ⊢ ∑ x_1, ‖D … x x_1 + Complex.I * ↑(A x x_1) * (Complex.exp (↑(u x) * Complex.I) * f x)‖ ^ 2 / 2 + V x * ‖f x‖ ^ 2 + W x * ‖f x‖ ^ 2 = ∑ x_1, ‖D f x x_1 + Complex.I * ↑(A x x_1 + D u x x_1) * f x‖ ^ 2 / 2 + V x * ‖f x‖ ^ 2 + W x * ‖f x‖ ^ 2
  congr 2;refine sum_congr rfl fun j _=>?_
  --> j : J;  x✝ : j ∈ univ
  --> ⊢ ‖D … x j + Complex.I * ↑(A x j) * …‖ ^ 2 / 2 = ‖D f x j + Complex.I * ↑(A x j + D u x j) * f x‖ ^ 2 / 2
  rw [(hd g.s x j).unique (((hd s x j).ofReal_comp.mul_const Complex.I).cexp.mul (hd h.s x j))]
  --> ⊢ ‖Complex.exp (↑(u (x + 0 • ee j)) * Complex.I) * (↑(D u x j) * Complex.I) * f (x + 0 • ee j) + Complex.exp (↑(u (x + 0 • ee j)) * Complex.I) * D f x j + …‖ ^ 2 / 2 = …
  congr 2
  --> ⊢ ‖Complex.exp (↑(u (x + 0 • ee j)) * Complex.I) * (↑(D u x j) * Complex.I) * f (x + 0 • ee j) + Complex.exp (↑(u (x + 0 • ee j)) * Complex.I) * D f x j + Complex.I * ↑(A x j) * (Complex.exp (↑(u x) * Complex.I) * f x)‖ = ‖D f x j + Complex.I * ↑(A x j + D u x j) * f x‖
  rw [←one_mul ‖D f x j+_‖,←Complex.norm_exp_ofReal_mul_I (u x),←norm_mul]
  --> ⊢ … = ‖Complex.exp (↑(u x) * Complex.I) * (D f x j + …)‖
  congr 1;simp;/-> ⊢ Complex.exp (↑(u x) * Complex.I) * (↑(D u x j) * Complex.I) * f x + Complex.exp (↑(u x) * Complex.I) * D f x j + … = Complex.exp (↑(u x) * Complex.I) * (D f x j + Complex.I * (↑(A x j) + ↑(D u x j)) * f x) -/ ring
def Ap (K:Cp) (a:X→J→ℝ) (c:ℝ) := ∀ ε>0,∃ b,Ach K b (fun _=>c) ∧ ∀ x∈K,∀ j,|b x j-a x j|≤ε
lemma Ach.ap {c:ℝ} (h:Ach K a fun _=>c) : Ap K a c := fun e p=>⟨a,h,by simp [p.le]⟩
lemma Ap.add {c d} (h:Ap K a c) (g:Ap K b d) : Ap K (fun x j=>a x j+b x j) (c+d) := by
  intro e p
  --> e : ℝ;  p : e > 0
  --> ⊢ ∃ b_1, (Ach K b_1 fun x => c + d) ∧ ∀ x ∈ K, ∀ (j : J), |b_1 x j - (fun x j => a x j + b x j) x j| ≤ e
  obtain ⟨u,U,k⟩:=h _ (half_pos p)
  --> u : X → J → ℝ;  U : Ach K u fun x => c;  k : ∀ x ∈ K, ∀ (j : J), |u x j - a x j| ≤ e / 2
  obtain ⟨v,V,l⟩:=g _ (half_pos p)
  --> v : X → J → ℝ;  V : Ach K v fun x => d;  l : ∀ x ∈ K, ∀ (j : J), |v x j - b x j| ≤ e / 2
  refine ⟨_,U.add V,fun x z j=>?_⟩
  --> x : X;  z : x ∈ K;  j : J  ⊢ |(u + v) x j - (fun x j => a x j + b x j) x j| ≤ e
  have k:=abs_le.1 (k x z j);have l:=abs_le.1 (l x z j)
  --> k : -(e / 2) ≤ u x j - a x j ∧ u x j - a x j ≤ e / 2
  --> l : -(e / 2) ≤ v x j - b x j ∧ v x j - b x j ≤ e / 2
  simp only [Pi.add_apply,abs_le];/-> ⊢ -e ≤ u x j + v x j - (a x j + b x j) ∧ u x j + v x j - (a x j + b x j) ≤ e -/ constructor <;> linarith
lemma Ap.eq {c d} (h:Ap K a c) (e:∀ x j,a x j=b x j) (l:c≤d) : Ap K b d := fun t p=>by
  --> ⊢ ∃ b_1, (Ach K b_1 fun x => d) ∧ ∀ x ∈ K, ∀ (j : J), |b_1 x j - b x j| ≤ t
  obtain ⟨u,U,k⟩:=h t p
  --> u : X → J → ℝ;  U : Ach K u fun x => c;  k : ∀ x ∈ K, ∀ (j : J), |u x j - a x j| ≤ t
  exact ⟨u,U.mono fun _ _=>l,by simpa only [e] using k⟩
lemma Ap.use {c E:ℝ} (h:Ap K a c) (p:Continuous A) (q:Continuous a) (L:LB K A fun _=>E) : LB K (A+a) fun _=>E+c := by
  intro f s
  --> f : X → ℂ;  s : St K f  ⊢ 0 ≤ ∫ (x : X), den (A + a) (fun x => E + c) f x
  have i1:=s.id (A:=A+a) (p.add q) (continuous_const (y:=E+c))
  --> i1 : Integrable (den (A + a) (fun x => E + c) f) volume
  have i2:Integrable fun x=>kin (A+a) f x+30*‖f x‖^2 := (s.ik (p.add q)).add (s.iw continuous_const)
  have T (u v:ℝ):Tendsto (fun e:ℝ=>u+e*v) (𝓝[>] 0) (𝓝 u) := (Continuous.tendsto' (by fun_prop) 0 u (by simp)).mono_left nhdsWithin_le_nhds
  apply ge_of_tendsto (T _ (∫ x,kin (A+a) f x+30*‖f x‖^2))
  --> ⊢ ∀ᶠ (c_1 : ℝ) in 𝓝[>] 0, 0 ≤ (∫ (x : X), den (A + a) (fun x => E + c) f x) + c_1 * ∫ (x : X), kin (A + a) f x + 30 * ‖f x‖ ^ 2
  filter_upwards [Ioo_mem_nhdsGT (zero_lt_one' ℝ)] with e ⟨e0,e1⟩
  --> e : ℝ;  e0 : 0 < e;  e1 : e < 1
  --> ⊢ 0 ≤ (∫ (x : X), den (A + a) (fun x => E + c) f x) + e * ∫ (x : X), kin (A + a) f x + 30 * ‖f x‖ ^ 2
  obtain ⟨b,B,l⟩:=h e e0
  --> b : X → J → ℝ;  B : Ach K b fun x => c;  l : ∀ x ∈ K, ∀ (j : J), |b x j - a x j| ≤ e
  rw [←integral_const_mul,←integral_add i1 (i2.const_mul e)]
  --> ⊢ 0 ≤ ∫ (a_1 : X), den (A + a) (fun x => E + c) f a_1 + e * (kin (A + a) f a_1 + 30 * ‖f a_1‖ ^ 2)
  refine (B.2.2 _ _ p continuous_const L f s).trans (integral_mono (s.id (p.add B.1) (by fun_prop)) (i1.add (i2.const_mul e)) fun x=>?_)
  --> x : X
  --> ⊢ den (A + b) ((fun x => E) + fun x => c) f x ≤ den (A + a) (fun x => E + c) f x + e * (kin (A + a) f x + 30 * ‖f x‖ ^ 2)
  by_cases z:x∈tsupport f
  swap
  --> z : x ∉ tsupport f
  · simp [den,kin,D0 z,image_eq_zero_of_notMem_tsupport z]
  --> z : x ∈ tsupport f
  have k:kin (A+b) f x≤∑ j,((1+e)*(‖D f x j+Complex.I*(A+a) x j*f x‖^2/2)+e*‖f x‖^2) := by
    refine sum_le_sum fun j _=>?_
    --> j : J;  x✝ : j ∈ univ  ⊢ ‖D f x j + Complex.I * ↑((A + b) x j) * f x‖ ^ 2 / 2 ≤ … + e * ‖f x‖ ^ 2
    set P:=D f x j+Complex.I*(A+a) x j*f x
    --> ⊢ ‖D f x j + Complex.I * ↑((A + b) x j) * f x‖ ^ 2 / 2 ≤ (1 + e) * (‖P‖ ^ 2 / 2) + e * ‖f x‖ ^ 2
    have:D f x j+Complex.I*(A+b) x j*f x=P+Complex.I*(b x j-a x j:ℝ)*f x := by simp [P];/-> ⊢ D f x j + Complex.I * (↑(A x j) + ↑(b x j)) * f x = D f x j + Complex.I * (↑(A x j) + ↑(a x j)) * f x + Complex.I * (↑(b x j) - ↑(a x j)) * f x -/ ring
    rw [this]
    --> ⊢ ‖P + Complex.I * ↑(b x j - a x j) * f x‖ ^ 2 / 2 ≤ (1 + e) * (‖P‖ ^ 2 / 2) + e * ‖f x‖ ^ 2
    calc _ ≤ (‖P‖+e*‖f x‖)^2/2 := by
          gcongr;refine (norm_add_le _ _).trans ?_
          --> ⊢ ‖P‖ + ‖Complex.I * ↑(b x j - a x j) * f x‖ ≤ ‖P‖ + e * ‖f x‖
          simp only [norm_mul,Complex.norm_I,one_mul,Complex.norm_real];gcongr;/-> ⊢ ‖b x j - a x j‖ ≤ e -/ exact l x (s.k z) j
      _ ≤ _ := by nlinarith only [mul_nonneg e0.le (sq_nonneg (‖P‖-‖f x‖)),mul_nonneg (mul_pos e0 (sub_pos.2 e1)).le (sq_nonneg ‖f x‖)]
  rw [sum_add_distrib,←mul_sum,←kin] at k
  --> k : kin (A + b) f x ≤ (1 + e) * kin (A + a) f x + ∑ x_1, e * ‖f x‖ ^ 2
  simp at k
  --> k : kin (A + b) f x ≤ (1 + e) * kin (A + a) f x + 30 * (e * ‖f x‖ ^ 2)
  simp only [den,Pi.add_apply];/-> ⊢ kin (A + b) f x + V x * ‖f x‖ ^ 2 + (E + c) * ‖f x‖ ^ 2 ≤ kin (A + a) f x + V x * ‖f x‖ ^ 2 + (E + c) * ‖f x‖ ^ 2 + … -/ linarith
def En (A:X→J→ℝ) (f:X→ℂ) := ∫ x,kin A f x+V x*‖f x‖^2
def Ok (f:X→ℂ) := Sm f ∧ HasCompactSupport f ∧ Pauli 5 (fun x=>(f x).re) ∧ Pauli 5 (fun x=>(f x).im)
def Lo (A) (E:ℝ) := ∀ f,Ok f → ∫ x,‖f x‖^2=1 → E≤En A f
lemma St.ok (s:St K f) : Ok f := ⟨s.s,K.isCompact.of_isClosed_subset (isClosed_tsupport _) s.k,fun i j n e x=>by simp [s.p i j n e],fun i j n e x=>by simp [s.p i j n e]⟩
lemma Ok.st (o:Ok f) (v:Integrable fun x=>V x*‖f x‖^2) : St ⟨tsupport f,o.2.1⟩ f := ⟨o.1,subset_rfl,fun i j n e x=>Complex.ext (o.2.2.1 i j n e x) (o.2.2.2 i j n e x),v⟩
lemma Ok.ik (h:Ok f) (c:Continuous A) : Integrable (kin A f) := by
  have := cD h.1
  --> this : ∀ (j : J), Continuous fun x => D f x j
  have := h.1.continuous
  --> this : Continuous f
  refine Continuous.integrable_of_hasCompactSupport (by unfold kin; fun_prop) (.intro h.2.1 fun x hx=>?_)
  --> x : X;  hx : x ∉ tsupport f  ⊢ kin A f x = 0
  simp [kin,D0 hx,image_eq_zero_of_notMem_tsupport hx]
lemma Ok.i (h:Ok f) : Integrable fun x=>‖f x‖^2 := by
  have := h.1.continuous
  refine Continuous.integrable_of_hasCompactSupport (by fun_prop) (.intro h.2.1 fun x hx=>?_)
  simp [image_eq_zero_of_notMem_tsupport hx]
lemma Ok.z (h:Ok f) (z:∫ x,‖f x‖^2=0) : f=fun _=>0 := by
  apply (h.1.continuous.ae_eq_iff_eq volume continuous_const).1
  --> ⊢ f =ᵐ[volume] fun x => 0
  filter_upwards [(integral_eq_zero_iff_of_nonneg (fun x=>sq_nonneg ‖f x‖) h.i).1 z] with x h
  --> x : X;  h : ‖f x‖ ^ 2 = 0 x  ⊢ f x = 0
  simpa using h
lemma Ok.bad (h:Ok f) (c:Continuous A) (v:¬Integrable fun x=>V x*‖f x‖^2) : En A f=0 :=
  integral_undef fun i=>v ((integrable_add_iff_integrable_right' (h.ik c)).1 i)
lemma Ok.sc (h:Ok f) (c:ℝ) : Ok fun x=>c*f x := ⟨contDiff_const.mul h.1,h.2.1.mul_left,fun i j n e x=>by simpa using congrArg (c*·) (h.2.2.1 i j n e x),fun i j n e x=>by simpa using congrArg (c*·) (h.2.2.2 i j n e x)⟩
lemma Ok.un (h:Ok f) {E:ℝ} (l:∀ c:ℝ,∫ x,‖c*f x‖^2=1 → E≤En A fun x=>c*f x) : E*(∫ x,‖f x‖^2)≤En A f := by
  by_cases z:∫ x,‖f x‖^2=0
  --> z : ∫ (x : X), ‖f x‖ ^ 2 = 0
  · rw [h.z z];/-> ⊢ E * ∫ (x : X), ‖(fun x => 0) x‖ ^ 2 ≤ En A fun x => 0 -/ simp [En,kin,D]
  --> z : ¬∫ (x : X), ‖f x‖ ^ 2 = 0
  have p:0<∫ x,‖f x‖^2 := lt_of_le_of_ne' (by positivity) z
  obtain ⟨c,C⟩:∃ c:ℝ,c^2=(∫ x,‖f x‖^2)⁻¹ := ⟨_,Real.sq_sqrt (by positivity)⟩
  have t:=l c (by simp [mul_pow,integral_const_mul,C,z])
  --> t : E ≤ En A fun x => ↑c * f x
  have e:(En A fun x=>c*f x)=c^2*En A f := by
    rw [En,En,←integral_const_mul];congr 1;ext x
    --> x : X  ⊢ kin A (fun x => ↑c * f x) x + V x * ‖↑c * f x‖ ^ 2 = c ^ 2 * (kin A f x + V x * ‖f x‖ ^ 2)
    simp only [kin,mul_add,mul_sum];congr 1
    --> ⊢ ∑ x_1, ‖D (fun x => ↑c * f x) x x_1 + Complex.I * ↑(A x x_1) * (↑c * f x)‖ ^ 2 / 2 = ∑ i, c ^ 2 * (‖D f x i + Complex.I * ↑(A x i) * f x‖ ^ 2 / 2)
    · refine sum_congr rfl fun j _=>?_
      --> j : J;  x✝ : j ∈ univ
      --> ⊢ ‖D (fun x => ↑c * f x) x j + Complex.I * ↑(A x j) * (↑c * f x)‖ ^ 2 / 2 = c ^ 2 * (‖D f x j + Complex.I * ↑(A x j) * f x‖ ^ 2 / 2)
      rw [(hd (h.sc c).1 x j).unique ((hd h.1 x j).const_mul (c:ℂ)),ns,ns];simp;/-> ⊢ ((c * (D f x j).re + -(A x j * (c * (f x).im))) ^ 2 + (c * (D f x j).im + A x j * (c * (f x).re)) ^ 2) / 2 = c ^ 2 * ((((D f x j).re + -(A x j * (f x).im)) ^ 2 + ((D f x j).im + A x j * (f x).re) ^ 2) / 2) -/ ring
    --> ⊢ V x * ‖↑c * f x‖ ^ 2 = c ^ 2 * (V x * ‖f x‖ ^ 2)
    · simp [mul_pow];/-> ⊢ V x * (c ^ 2 * ‖f x‖ ^ 2) = c ^ 2 * (V x * ‖f x‖ ^ 2) -/ ring
  rwa [e,C,le_inv_mul_iff₀' p] at t
lemma St.en (s:St K f) (c:Continuous A) (E:ℝ) : ∫ x,den A (fun _=>E) f x=En A f+E*∫ x,‖f x‖^2 := by
  rw [←integral_const_mul];/-> ⊢ ∫ (x : X), den A (fun x => E) f x = En A f + ∫ (a : X), E * ‖f a‖ ^ 2 -/ exact integral_add ((s.ik c).add s.v) (s.iw continuous_const)
lemma Lo.go {E c} (l:Lo A E) (p:Continuous A) (q:Continuous a) (h:∀ K,Ap K a c) (c0:0≤c) : Lo (A+a) (E-c) := by
  intro f o n
  --> f : X → ℂ;  o : Ok f;  n : ∫ (x : X), ‖f x‖ ^ 2 = 1  ⊢ E - c ≤ En (A + a) f
  have r:Continuous (A+a):=p.add q
  by_cases v:Integrable fun x=>V x*‖f x‖^2
  --> v : Integrable (fun x => V x * ‖f x‖ ^ 2) volume
  · have:=(h _).use (E:= -E) p q (fun g s=>by
      --> g : X → ℂ;  s : St { carrier := tsupport f, isCompact' := ⋯ } g
      --> ⊢ 0 ≤ ∫ (x : X), den A (fun x => -E) g x
      rw [s.en p];linarith [s.ok.un fun c=>l _ (s.ok.sc c)]) f (o.st v)
    --> this : 0 ≤ ∫ (x : X), den (A + a) (fun x => -E + c) f x
    rw [(o.st v).en r,n] at this;/-> this : 0 ≤ En (A + a) f + (-E + c) * 1 -/ linarith
  --> v : ¬Integrable (fun x => V x * ‖f x‖ ^ 2) volume
  · linarith [l f o n,o.bad p v,o.bad r v]
lemma okr {u:X→ℝ} (s:Sm u) (k:HasCompactSupport u) (p:Pauli 5 u) : Ok fun x=>u x :=
  ⟨by fun_prop,k.comp_left Complex.ofReal_zero,p,by simp [Pauli]⟩
lemma Dr {u:X→ℝ} (s:Sm u) (x j) : D (fun x=>(u x:ℂ)) x j=(D u x j:ℝ) := (hd (by fun_prop) x j).unique (hd s x j).ofReal_comp
lemma enr {u:X→ℝ} (s:Sm u) : En 0 (fun x=>u x)=mol.energy u := by
  simp [En,kin,Dr s,Fintype.sum_prod_type]
  --> ⊢ ∫ (x : X), ∑ x_1, ∑ y, D u x (x_1, y) ^ 2 / 2 + V x * u x ^ 2 = mol.energy u
  simp [Particles.energy,kinetic,V,mol,molecule,D,ee]
lemma lor (E) : E∈lowerBounds (mol.energy '' {u|mol.IsState u}) ↔ Lo 0 E := by
  constructor
  swap
  --> ⊢ Lo 0 E → E ∈ lowerBounds (mol.energy '' {u | mol.IsState u})
  · rintro l _ ⟨u,⟨s,k,p,n⟩,rfl⟩
    --> l : Lo 0 E;  u : (Fin 10 → Space) → ℝ;  s : ContDiff ℝ (↑⊤) u;  k : HasCompactSupport u
    --> p : mol.Allowed u;  n : ∫ (x : Fin 10 → Space), u x ^ 2 = 1  ⊢ E ≤ mol.energy u
    rw [←enr s];/-> ⊢ E ≤ En 0 fun x => ↑(u x) -/ exact l _ (okr s k p) (by simpa using n)
  --> ⊢ E ∈ lowerBounds (mol.energy '' {u | mol.IsState u}) → Lo 0 E
  intro l f o n
  --> l : E ∈ lowerBounds (mol.energy '' {u | mol.IsState u});  f : X → ℂ;  o : Ok f
  --> n : ∫ (x : X), ‖f x‖ ^ 2 = 1  ⊢ E ≤ En 0 f
  have c0:Continuous (0:X→J→ℝ) := continuous_const
  have H (u:X→ℝ) (s:Sm u) (h:Ok fun x=>u x) := h.un (A:=0) (E:=E) fun c m=>by
    --> u : X → ℝ;  s : ContDiff ℝ (↑⊤) u;  h : Ok fun x => ↑(u x);  c : ℝ
    --> m : ∫ (x : X), ‖↑c * ↑(u x)‖ ^ 2 = 1  ⊢ E ≤ En 0 fun x => ↑c * ↑(u x)
    have t:Sm fun x=>c*u x := by fun_prop
    have k:=h.sc c
    --> k : Ok fun x => ↑c * ↑(u x)
    simp only [←Complex.ofReal_mul] at k ⊢
    --> k : Ok fun x => ↑(c * u x)  ⊢ E ≤ En 0 fun x => ↑(c * u x)
    rw [enr t]
    --> ⊢ E ≤ mol.energy fun x => c * u x
    exact l ⟨_,⟨t,k.2.1.comp_left Complex.zero_re,k.2.2.1,by simpa [mul_pow] using m⟩,rfl⟩
  --> H : ∀ (u : X → ℝ), ContDiff ℝ (↑⊤) u → (Ok fun x => ↑(u x)) → E * ∫ (x : X), ‖↑(u x)‖ ^ 2 ≤ En 0 fun x => ↑(u x)
  have s1:Sm fun x=>(f x).re := Complex.reCLM.contDiff.comp o.1
  have s2:Sm fun x=>(f x).im := Complex.imCLM.contDiff.comp o.1
  have o1:=okr s1 (o.2.1.comp_left Complex.zero_re) o.2.2.1
  --> o1 : Ok fun x => ↑(f x).re
  have o2:=okr s2 (o.2.1.comp_left Complex.zero_im) o.2.2.2
  --> o2 : Ok fun x => ↑(f x).im
  have h1:=H _ s1 o1
  --> h1 : E * ∫ (x : X), ‖↑(f x).re‖ ^ 2 ≤ En 0 fun x => ↑(f x).re
  have h2:=H _ s2 o2
  --> h2 : E * ∫ (x : X), ‖↑(f x).im‖ ^ 2 ≤ En 0 fun x => ↑(f x).im
  have N (z:ℂ):‖z‖^2=‖(z.re:ℂ)‖^2+‖(z.im:ℂ)‖^2 := by rw [ns z];/-> ⊢ z.re ^ 2 + z.im ^ 2 = ‖↑z.re‖ ^ 2 + ‖↑z.im‖ ^ 2 -/ simp
  by_cases v:Integrable fun x=>V x*‖f x‖^2
  --> v : Integrable (fun x => V x * ‖f x‖ ^ 2) volume
  · have mv:Measurable V := by
      unfold V mol molecule coulomb nuclei;simp only [List.map,List.sum_cons,List.sum_nil];/-> ⊢ Measurable fun x => ∑ i, (∑ j < i, 1 / ‖x i - x j‖ - (4 / ‖x i - !₂[-1.996, 0, 0]‖ + (5 / ‖x i - !₂[1.699, 0, 0]‖ + (1 / ‖x i - !₂[-4.46, 0, 0]‖ + (1 / ‖x i - !₂[3.947, 0, 0]‖ + 0))))) + nuclearRepulsion [(4, !₂[-1.996, 0, 0]), (5, !₂[1.699, 0, 0]), (1, !₂[-4.46, 0, 0]), (1, !₂[3.947, 0, 0])] -/ fun_prop
    have I (g:X→ℂ) (h:Ok g) (l:∀ x,‖g x‖≤‖f x‖):Integrable fun x=>kin 0 g x+V x*‖g x‖^2 := by
      have:=h.1.continuous.measurable
      --> this : Measurable g
      refine (h.ik c0).add (v.mono (Measurable.aestronglyMeasurable (by fun_prop)) (.of_forall fun x=>?_))
      --> x : Fin 10 → Space  ⊢ ‖V x * ‖g x‖ ^ 2‖ ≤ ‖V x * ‖f x‖ ^ 2‖
      simp only [norm_mul,norm_pow,norm_norm];gcongr;/-> ⊢ ‖g x‖ ≤ ‖f x‖ -/ exact l x
    have t:=add_le_add h1 h2
    --> t : (E * ∫ (x : X), ‖↑(f x).re‖ ^ 2) + E * ∫ (x : X), ‖↑(f x).im‖ ^ 2 ≤ (En 0 fun x => ↑(f x).re) + En 0 fun x => ↑(f x).im
    rw [←mul_add,←integral_add o1.i o2.i,En,En,←integral_add (I _ o1 fun x=>by simpa using Complex.abs_re_le_norm _) (I _ o2 fun x=>by simpa using Complex.abs_im_le_norm _)] at t
    --> t : E * ∫ (a : X), ‖↑(f a).re‖ ^ 2 + ‖↑(f a).im‖ ^ 2 ≤ ∫ (a : X), kin 0 (fun x => ↑(f x).re) a + V a * ‖↑(f a).re‖ ^ 2 + (kin 0 (fun x => ↑(f x).im) a + V a * ‖↑(f a).im‖ ^ 2)
    simp only [←N,n,mul_one] at t
    --> t : E ≤ ∫ (a : X), kin 0 (fun x => ↑(f x).re) a + V a * ‖↑(f a).re‖ ^ 2 + (kin 0 (fun x => ↑(f x).im) a + V a * ‖↑(f a).im‖ ^ 2)
    refine t.trans_eq (congrArg _ (funext fun x=>?_))
    --> x : X
    --> ⊢ kin 0 (fun x => ↑(f x).re) x + V x * ‖↑(f x).re‖ ^ 2 + (kin 0 (fun x => ↑(f x).im) x + V x * ‖↑(f x).im‖ ^ 2) = kin 0 f x + V x * ‖f x‖ ^ 2
    have d1 j:D (fun x=>(f x).re) x j=(D f x j).re := (hd s1 x j).unique (Complex.reCLM.hasFDerivAt.comp_hasDerivAt _ (hd o.1 x j))
    have d2 j:D (fun x=>(f x).im) x j=(D f x j).im := (hd s2 x j).unique (Complex.imCLM.hasFDerivAt.comp_hasDerivAt _ (hd o.1 x j))
    simp only [kin,ns,Dr s1,Dr s2,d1,d2];simp [add_div,sum_add_distrib];/-> ⊢ ∑ x_1, (D f x x_1).re ^ 2 / 2 + V x * (f x).re ^ 2 + (∑ x_1, (D f x x_1).im ^ 2 / 2 + V x * (f x).im ^ 2) = ∑ x_1, (D f x x_1).re ^ 2 / 2 + ∑ x_1, (D f x x_1).im ^ 2 / 2 + V x * ((f x).re ^ 2 + (f x).im ^ 2) -/ ring
  --> v : ¬Integrable (fun x => V x * ‖f x‖ ^ 2) volume
  rw [o.bad c0 v]
  --> ⊢ E ≤ 0
  by_contra! e
  --> e : 0 < E  ⊢ False
  have I (g:X→ℂ) (h:Ok g) (l:E*(∫ x,‖g x‖^2)≤En 0 g):Integrable fun x=>V x*‖g x‖^2 := by
    by_contra w
    --> w : ¬Integrable (fun x => V x * ‖g x‖ ^ 2) volume  ⊢ False
    rw [h.bad c0 w] at l
    --> l : E * ∫ (x : X), ‖g x‖ ^ 2 ≤ 0
    apply w;rw [h.z (le_antisymm (by nlinarith only [l,e]) (by positivity))];/-> ⊢ Integrable (fun x => V x * ‖(fun x => 0) x‖ ^ 2) volume -/ simp
  refine v (((I _ o1 h1).add (I _ o2 h2)).congr (.of_forall fun x=>?_))
  --> x : Fin 10 → Space
  --> ⊢ ((fun x => V x * ‖↑(f x).re‖ ^ 2) + fun x => V x * ‖↑(f x).im‖ ^ 2) x = (fun x => V x * ‖f x‖ ^ 2) x
  simp only [Pi.add_apply,←mul_add,←N]

def mm (k:ℕ) (x:ℝ) (n:ℕ) : ℝ := n^k*x^(k+1)*Real.exp (-(n*x))^2
def ff (x:ℝ) (n:ℕ) : ℝ := n*x^2*(2-n*x)^2*Real.exp (-(n*x))^2
lemma mom {e:ℝ} (p:0<e) : ∀ᶠ x in 𝓝[>] (0:ℝ),(∀ N,∑ n∈range N,mm 3 x n≤0.375001) ∧ (∀ N,∑ n∈range N,ff x n≤0.375001) ∧ ∃ m,HasSum (mm 2 x) m ∧ |m-1/4|<e := by
  let r (x:ℝ):=Real.exp (-2*x)
  let z x:=x/(1-r x)
  have R:Tendsto r (𝓝[>] 0) (𝓝 1) := (Continuous.tendsto' (by fun_prop) 0 1 (by simp [r])).mono_left nhdsWithin_le_nhds
  have Z:Tendsto z (𝓝[>] 0) (𝓝 2⁻¹) := by
    have:=(((hasDerivAt_id' (0:ℝ)).const_mul (-2)).exp.const_sub 1).tendsto_slope_zero_right.inv₀ (by simp)
    --> this : Tendsto (fun x => (x⁻¹ • (1 - Real.exp (-2 * (0 + x)) - (1 - Real.exp (-2 * 0))))⁻¹) (𝓝[>] 0) (𝓝 (-(Real.exp (-2 * 0) * (-2 * 1)))⁻¹)
    simpa [z,r,div_eq_inv_mul] using this
  have T (F:ℝ×ℝ→ℝ) (c:Continuous F) (b) (l:F (2⁻¹,1)<b):∀ᶠ x in 𝓝[>] 0,F (z x,r x)<b := ((c.tendsto _).comp (Z.prodMk_nhds R)).eventually_lt_const l
  filter_upwards [self_mem_nhdsWithin,T (fun p=>p.1^4*p.2*(1+4*p.2+p.2^2)) (by fun_prop) 0.375001 (by norm_num),T (fun p=>4*(p.1^2*p.2)-4*(p.1^3*p.2*(1+p.2))+p.1^4*p.2*(1+4*p.2+p.2^2)) (by fun_prop) 0.375001 (by norm_num),T (fun p=>|p.1^3*p.2*(1+p.2)-1/4|) (by fun_prop) e (by norm_num;exact p)] with x x0 a b c
  --> x : ℝ;  x0 : x ∈ Set.Ioi 0;  a : z x ^ 4 * r x * (1 + 4 * r x + r x ^ 2) < 0.375001
  --> b : 4 * (z x ^ 2 * r x) - 4 * (z x ^ 3 * r x * (1 + r x)) + z x ^ 4 * r x * (1 + 4 * r x + r x ^ 2) < 0.375001
  --> c : |z x ^ 3 * r x * (1 + r x) - 1 / 4| < e
  have x0:0<x:=x0
  have r1:r x<1 := Real.exp_lt_one_iff.2 (by linarith)
  have r2:1-r x≠0 := by linarith
  have E (n:ℕ):Real.exp (-(n*x))^2=r x^n := by simp only [r,←Real.exp_nat_mul];congr 1;push_cast;/-> ⊢ 2 * -(↑n * x) = ↑n * (-2 * x) -/ ring
  have H (k:ℕ):HasSum (fun n:ℕ=>((n+1).ascFactorial k:ℝ)*r x^n) (k.factorial*(1/(1-r x)^(k+1))) := by
    simpa only [Nat.ascFactorial_eq_factorial_mul_choose,Nat.cast_mul,mul_assoc] using (hasSum_choose_mul_geometric_of_norm_lt_one k (r:=r x) (by rwa [Real.norm_of_nonneg (Real.exp_pos _).le])).mul_left (k.factorial:ℝ)
  have C {f g:ℕ→ℝ} {a b} (h:HasSum f a) (e:∀ n,f n=g n) (k:a=b):HasSum g b := by rwa [←k,←funext e]
  have h1:HasSum (mm 1 x) (z x^2*r x) := C (((H 1).sub (H 0)).mul_left (x^2)) (fun n=>by simp [mm,E,Nat.ascFactorial];ring) (by simp [z];field_simp;/-> ⊢ 1 - (1 - r x) = r x -/ ring)
  have h2:HasSum (mm 2 x) (z x^3*r x*(1+r x)) := C ((((H 2).sub ((H 1).mul_left 3)).add (H 0)).mul_left (x^3)) (fun n=>by simp [mm,E,Nat.ascFactorial];ring) (by simp [z];field_simp;/-> ⊢ 2 - (1 - r x) * 3 + (1 - r x) ^ 2 = r x * (1 + r x) -/ ring)
  have h3:HasSum (mm 3 x) (z x^4*r x*(1+4*r x+r x^2)) := C (((((H 3).sub ((H 2).mul_left 6)).add ((H 1).mul_left 7)).sub (H 0)).mul_left (x^4)) (fun n=>by simp [mm,E,Nat.ascFactorial];ring) (by simp [z,Nat.factorial];field_simp;/-> ⊢ 6 * (1 - (1 - r x) * 2) + (1 - r x) ^ 2 * 7 - (1 - r x) ^ 3 = r x * (1 + r x * 4 + r x ^ 2) -/ ring)
  have h4:=C (g:=ff x) (((h1.mul_left 4).sub (h2.mul_left 4)).add h3) (fun n=>by unfold mm ff;ring) rfl
  --> h4 : HasSum (ff x) (4 * (z x ^ 2 * r x) - 4 * (z x ^ 3 * r x * (1 + r x)) + z x ^ 4 * r x * (1 + 4 * r x + r x ^ 2))
  exact ⟨fun N=>(sum_le_hasSum _ (fun n _=>by unfold mm;positivity) h3).trans a.le,fun N=>(sum_le_hasSum _ (fun n _=>by unfold ff;positivity) h4).trans b.le,_,h2,c⟩
lemma prof {R e:ℝ} (r:0<R) (p:0<e) : ∃ (d:ℝ) (N:ℕ),∀ g∈Set.Icc 0 R,∑ n∈range N,mm 3 (d*g) n≤0.375001 ∧ ∑ n∈range N,ff (d*g) n≤0.375001 ∧ |g*∑ n∈range N,mm 2 (d*g) n-g/4|≤e := by
  obtain ⟨t,t0,h⟩:=mem_nhdsGT_iff_exists_Ioc_subset.1 (mom (div_pos p r))
  --> t : ℝ;  t0 : t ∈ Set.Ioi 0
  --> h : Set.Ioc 0 t ⊆ {x | (fun x => (∀ (N : ℕ), ∑ n ∈ range N, mm 3 x n ≤ 0.375001) ∧ (∀ (N : ℕ), ∑ n ∈ range N, ff x n ≤ 0.375001) ∧ ∃ m, HasSum (mm 2 x) m ∧ |m - 1 / 4| < e / R) x}
  have t0:0<t:=t0
  let d:=t/R
  have H g (q:g∈Set.Icc 0 R):(∀ N,∑ n∈range N,mm 3 (d*g) n≤0.375001) ∧ (∀ N,∑ n∈range N,ff (d*g) n≤0.375001) ∧ ∃ m,HasSum (fun n=>g*mm 2 (d*g) n) m ∧ |m-g/4|<e := by
    rcases q.1.eq_or_lt with rfl|g0
    --> q : 0 ∈ Set.Icc 0 R
    --> ⊢ (∀ (N : ℕ), ∑ n ∈ range N, mm 3 (d * 0) n ≤ 0.375001) ∧ (∀ (N : ℕ), ∑ n ∈ range N, ff (d * 0) n ≤ 0.375001) ∧ ∃ m, HasSum (fun n => 0 * mm 2 (d * 0) n) m ∧ |m - 0 / 4| < e
    · exact ⟨by norm_num [mm],by norm_num [ff],0,by simp,by simpa⟩
    --> g0 : 0 < g
    obtain ⟨a,b,m,c,l⟩:=@h (d*g) ⟨by positivity,by dsimp [d];rw [div_mul_eq_mul_div,div_le_iff₀ r];gcongr;/-> ⊢ g ≤ R -/ exact q.2⟩
    --> a : ∀ (N : ℕ), ∑ n ∈ range N, mm 3 (d * g) n ≤ 0.375001
    --> b : ∀ (N : ℕ), ∑ n ∈ range N, ff (d * g) n ≤ 0.375001;  m : ℝ;  c : HasSum (mm 2 (d * g)) m
    --> l : |m - 1 / 4| < e / R
    refine ⟨a,b,_,c.mul_left g,?_⟩
    --> ⊢ |g * m - g / 4| < e
    rw [show g*m-g/4=g*(m-1/4) by ring,abs_mul,abs_of_pos g0]
    --> ⊢ g * |m - 1 / 4| < e
    rw [lt_div_iff₀ r] at l
    --> l : |m - 1 / 4| * R < e
    nlinarith [abs_nonneg (m-1/4),q.2]
  have P g (q:0≤g) n:0≤g*mm 2 (d*g) n := by unfold mm;/-> ⊢ 0 ≤ g * (↑n ^ 2 * (d * g) ^ (2 + 1) * Real.exp (-(↑n * (d * g))) ^ 2) -/ positivity
  obtain ⟨S,s⟩:=(isCompact_Icc (a:=0) (b:=R)).elim_finite_subcover (fun N=>{g|g/4-e<∑ n∈range N,g*mm 2 (d*g) n}) (fun N=>isOpen_lt (by fun_prop) (by unfold mm;fun_prop)) (fun g q=>by
    --> g : ℝ;  q : g ∈ Set.Icc 0 R  ⊢ g ∈ ⋃ i, {g | g / 4 - e < ∑ n ∈ range i, g * mm 2 (d * g) n}
    obtain ⟨_,_,m,c,l⟩:=H g q
    --> left✝¹ : ∀ (N : ℕ), ∑ n ∈ range N, mm 3 (d * g) n ≤ 0.375001
    --> left✝ : ∀ (N : ℕ), ∑ n ∈ range N, ff (d * g) n ≤ 0.375001;  m : ℝ
    --> c : HasSum (fun n => g * mm 2 (d * g) n) m;  l : |m - g / 4| < e
    exact Set.mem_iUnion.2 (c.tendsto_sum_nat.eventually_const_lt (u:=g/4-e) (by linarith [abs_lt.1 l])).exists)
  --> S : Finset ℕ;  s : Set.Icc 0 R ⊆ ⋃ i ∈ S, {g | g / 4 - e < ∑ n ∈ range i, g * mm 2 (d * g) n}
  refine ⟨d,S.sup id,fun g q=>?_⟩
  --> g : ℝ;  q : g ∈ Set.Icc 0 R
  --> ⊢ ∑ n ∈ range (S.sup id), mm 3 (d * g) n ≤ 0.375001 ∧ ∑ n ∈ range (S.sup id), ff (d * g) n ≤ 0.375001 ∧ |g * ∑ n ∈ range (S.sup id), mm 2 (d * g) n - g / 4| ≤ e
  obtain ⟨a,b,m,c,l⟩:=H g q
  --> a : ∀ (N : ℕ), ∑ n ∈ range N, mm 3 (d * g) n ≤ 0.375001
  --> b : ∀ (N : ℕ), ∑ n ∈ range N, ff (d * g) n ≤ 0.375001;  m : ℝ
  --> c : HasSum (fun n => g * mm 2 (d * g) n) m;  l : |m - g / 4| < e
  obtain ⟨N,n,k⟩:=Set.mem_iUnion₂.1 (s q)
  --> N : ℕ;  n : N ∈ S;  k : g ∈ {g | g / 4 - e < ∑ n ∈ range N, g * mm 2 (d * g) n}
  refine ⟨a _,b _,?_⟩
  --> ⊢ |g * ∑ n ∈ range (S.sup id), mm 2 (d * g) n - g / 4| ≤ e
  have u:=sum_le_hasSum (range (S.sup id)) (fun n _=>P g q.1 n) c
  --> u : ∑ i ∈ range (S.sup id), g * mm 2 (d * g) i ≤ m
  have v:=lt_of_lt_of_le k (sum_le_sum_of_subset_of_nonneg (range_mono (le_sup (f:=id) n)) fun n _ _=>P g q.1 n)
  --> v : g / 4 - e < ∑ i ∈ range (S.sup id), g * mm 2 (d * g) i
  rw [mul_sum,abs_le];/-> ⊢ -e ≤ ∑ i ∈ range (S.sup id), g * mm 2 (d * g) i - g / 4 ∧ ∑ i ∈ range (S.sup id), g * mm 2 (d * g) i - g / 4 ≤ e -/ constructor <;> linarith [abs_lt.1 l]
def wv (t g u:ℝ) : ℂ := (g^2*Real.exp (-t*g):ℝ)*Complex.exp ((t*u:ℝ)*Complex.I)
def dw (t g u a b:ℝ) : ℂ := (((2*g-t*g^2)*Real.exp (-t*g)*a:ℝ)+(g^2*Real.exp (-t*g)*t*b:ℝ)*Complex.I)*Complex.exp ((t*u:ℝ)*Complex.I)
lemma w1 (t g u a b) : cr (wv t g u) (dw t g u a b)=g^4*Real.exp (-t*g)^2*t*b := by
  simp only [cr,wv,dw,Complex.mul_re,Complex.mul_im,Complex.add_re,Complex.add_im,Complex.ofReal_re,Complex.ofReal_im,Complex.I_re,Complex.I_im,Complex.exp_ofReal_mul_I_re,Complex.exp_ofReal_mul_I_im]
  linear_combination g^4*Real.exp (-t*g)^2*t*b*Real.sin_sq_add_cos_sq (t*u)
lemma w2 (t g u a b) : ‖dw t g u a b‖^2=((2*g-t*g^2)*Real.exp (-t*g))^2*a^2+(g^2*Real.exp (-t*g)*t)^2*b^2 := by
  rw [dw,norm_mul,Complex.norm_exp_ofReal_mul_I,mul_one,Complex.sq_norm,Complex.normSq_add_mul_I];/-> ⊢ ((2 * g - t * g ^ 2) * Real.exp (-t * g) * a) ^ 2 + (g ^ 2 * Real.exp (-t * g) * t * b) ^ 2 = … -/ ring
abbrev FS := Finset (Fin 10)
lemma cone (P:Finset FS) (G U:FS→X→ℝ) (k c e:ℝ) (k0:0≤k) (e0:0<e)
 (sg:∀ S∈P,Sm (G S)) (su:∀ S,Sm (U S)) (g0:∀ S x,0≤G S x)
 (sy:∀ F:ℝ→ℝ→ℂ,Sy fun x=>∑ S∈P,F (G S x) (U S x))
 (dg:∀ S∈P,∀ x,∑ j,D (G S) x j^2≤2) (du:∀ S∈P,∀ x,∑ j,D (U S) x j^2≤c)
 (T:X→FS) (tp:∀ x,T x∈P) (tz:∀ x,∀ S∈P,S≠T x → G S x=0) :
 ∃ a,Ach K a (fun _=>0.500001*k*(0.375001*2+0.375001*c)) ∧ ∀ x∈K,∃ m,|m-G (T x) x/4|≤e ∧ ∀ j,a x j=k*m*D (U (T x)) x j := by
  obtain ⟨R,r⟩:=K.isCompact.bddAbove_image (ContDiff.sum sg).continuous.continuousOn
  --> R : ℝ;  r : R ∈ upperBounds ((fun x => ∑ i ∈ P, G i x) '' ↑K)
  obtain ⟨d,N,h⟩:=prof (R:=max R 1) (by positivity) e0
  --> d : ℝ;  N : ℕ
  --> h : ∀ g ∈ Set.Icc 0 (max R 1), ∑ n ∈ range N, mm 3 (d * g) n ≤ 0.375001 ∧ ∑ n ∈ range N, ff (d * g) n ≤ 0.375001 ∧ |g * ∑ n ∈ range N, mm 2 (d * g) n - g / 4| ≤ e
  have H x (q:x∈K):=h (G (T x) x) ⟨g0 _ _,le_max_of_le_left ((single_le_sum (fun S _=>g0 S x) (tp x)).trans (r ⟨x,q,rfl⟩))⟩
  --> H : ∀ x ∈ K, ∑ n ∈ range N, mm 3 (d * G (T x) x) n ≤ 0.375001 ∧ ∑ n ∈ range N, ff (d * G (T x) x) n ≤ 0.375001 ∧ |G (T x) x * ∑ n ∈ range N, mm 2 (d * G (T x) x) n - G (T x) x / 4| ≤ e
  let w t x:=∑ S∈P,wv t (G S x) (U S x)
  have s t:Sm (w t) := ContDiff.sum fun S p=>by have:=sg S p;have:=su S;unfold wv;/-> t : ℝ;  S : FS;  p : S ∈ P;  this✝ : ContDiff ℝ (↑⊤) (G S);  this : ContDiff ℝ (↑⊤) (U S)  ⊢ ContDiff ℝ ↑⊤ fun x => ↑(G S x ^ 2 * Real.exp (-t * G S x)) * Complex.exp (↑(t * U S x) * Complex.I) -/ fun_prop
  have v t x:w t x=wv t (G (T x) x) (U (T x) x) := sum_eq_single_of_mem _ (tp x) fun S p n=>by simp [wv,tz x S p n]
  have dv t x j:D (w t) x j=dw t (G (T x) x) (U (T x) x) (D (G (T x)) x j) (D (U (T x)) x j) := by
    refine ((hd (s t) x j).unique (HasDerivAt.fun_sum (A':=fun S=>dw t (G S x) (U S x) (D (G S) x j) (D (U S) x j)) fun S p=>?_)).trans (sum_eq_single_of_mem _ (tp x) fun S p n=>by simp [dw,tz x S p n])
    --> S : FS;  p : S ∈ P
    --> ⊢ HasDerivAt (fun t_1 => wv t (G S (x + t_1 • ee j)) (U S (x + t_1 • ee j))) (dw t (G S x) (U S x) (D (G S) x j) (D (U S) x j)) 0
    have g:=hd (sg S p) x j
    --> g : HasDerivAt (fun t => G S (x + t • ee j)) (D (G S) x j) 0
    refine (((g.fun_pow 2).fun_mul (g.const_mul (-t)).exp).ofReal_comp.fun_mul (((hd (su S) x j).const_mul t).ofReal_comp.mul_const Complex.I).cexp).congr_deriv ?_
    simp [dw];ring
  refine ⟨_,(asum (fun n=>osc (s (n*d)) (sy _) (k*d^2*n) (by positivity)) N).mono fun x q=>?_,fun x q=>⟨_,(H x q).2.2,fun j=>?_⟩⟩
  --> x : X;  q : x ∈ K
  --> ⊢ (∑ n ∈ range N, fun x => 0.500001 * (k * d ^ 2 * ↑n * ∑ j, ‖D (w (↑n * d)) x j‖ ^ 2)) x ≤ …
  · obtain ⟨a,b,_⟩:=H x q
    --> a : ∑ n ∈ range N, mm 3 (d * G (T x) x) n ≤ 0.375001
    --> b : ∑ n ∈ range N, ff (d * G (T x) x) n ≤ 0.375001
    --> right✝ : |G (T x) x * ∑ n ∈ range N, mm 2 (d * G (T x) x) n - G (T x) x / 4| ≤ e
    have:=dg _ (tp x) x
    --> this : ∑ j, D (G (T x)) x j ^ 2 ≤ 2
    have:=du _ (tp x) x
    --> this : ∑ j, D (U (T x)) x j ^ 2 ≤ c
    calc _ = 0.500001*k*((∑ n∈range N,ff (d*G (T x) x) n)*(∑ j,D (G (T x)) x j^2)+(∑ n∈range N,mm 3 (d*G (T x) x) n)*∑ j,D (U (T x)) x j^2) := by
          rw [Finset.sum_apply,sum_mul,sum_mul,←sum_add_distrib,mul_sum]
          --> ⊢ ∑ c ∈ range N, 0.500001 * (k * d ^ 2 * ↑c * ∑ j, ‖D (w (↑c * d)) x j‖ ^ 2) = ∑ i ∈ range N, 0.500001 * k * (ff (d * G (T x) x) i * ∑ j, D (G (T x)) x j ^ 2 + mm 3 (d * G (T x) x) i * ∑ j, D (U (T x)) x j ^ 2)
          refine sum_congr rfl fun n _=>?_
          --> n : ℕ;  x✝ : n ∈ range N
          --> ⊢ 0.500001 * (k * d ^ 2 * ↑n * ∑ j, ‖D (w (↑n * d)) x j‖ ^ 2) = 0.500001 * k * (ff (d * G (T x) x) n * ∑ j, D (G (T x)) x j ^ 2 + mm 3 (d * G (T x) x) n * ∑ j, D (U (T x)) x j ^ 2)
          simp only [dv,w2,sum_add_distrib,←mul_sum,ff,mm];ring_nf
      _ ≤ _ := by gcongr
  --> x : X;  q : x ∈ K;  j : J
  --> ⊢ (∑ n ∈ range N, fun x j => k * d ^ 2 * ↑n * cr (w (↑n * d) x) (D (w (↑n * d)) x j)) x j = k * (G (T x) x * ∑ n ∈ range N, mm 2 (d * G (T x) x) n) * D (U (T x)) x j
  · simp only [Finset.sum_apply,mul_sum,sum_mul,dv,v,w1,mm]
    --> ⊢ ∑ c ∈ range N, k * d ^ 2 * ↑c * (G (T x) x ^ 4 * Real.exp (-(↑c * d) * G (T x) x) ^ 2 * (↑c * d) * D (U (T x)) x j) = ∑ i ∈ range N, k * (G (T x) x * (↑i ^ 2 * (d * G (T x) x) ^ (2 + 1) * Real.exp (-(↑i * (d * G (T x) x))) ^ 2)) * D (U (T x)) x j
    exact sum_congr rfl fun n _=>by ring_nf
def pp (x:ℝ) := x*expNegInvGlue x
@[fun_prop] lemma pps : Sm pp := contDiff_id.mul expNegInvGlue.contDiff
lemma ppz {x} (h:x≤0) : pp x=0 := by simp [pp,expNegInvGlue.zero_of_nonpos h]
lemma ppb (x) : 0≤pp x ∧ x-1≤pp x ∧ pp x≤ max x 0 := by
  rcases le_or_gt x 0 with h|h
  --> h : x ≤ 0
  · rw [ppz h];/-> ⊢ 0 ≤ 0 ∧ x - 1 ≤ 0 ∧ 0 ≤ max x 0 -/ exact ⟨le_rfl,by linarith,by simp⟩
  --> h : 0 < x
  simp only [pp,expNegInvGlue,if_neg h.not_ge,max_eq_left h.le]
  --> ⊢ 0 ≤ x * Real.exp (-x⁻¹) ∧ x - 1 ≤ x * Real.exp (-x⁻¹) ∧ x * Real.exp (-x⁻¹) ≤ x
  exact ⟨by positivity,by nlinarith [Real.add_one_le_exp (-x⁻¹),mul_inv_cancel₀ h.ne'],mul_le_of_le_one_right h.le (by simp [h.le])⟩
lemma ppd (x) : ∃ d,HasDerivAt pp d x ∧ d^2≤1 := by
  have t:=expNegInvGlue.hasDerivAt_polynomial_eval_inv_mul 1 x
  --> t : HasDerivAt (fun x => Polynomial.eval x⁻¹ 1 * expNegInvGlue x) (Polynomial.eval x⁻¹ (Polynomial.X ^ 2 * (1 - Polynomial.derivative 1)) * expNegInvGlue x) x
  simp at t
  --> t : HasDerivAt (fun x => expNegInvGlue x) ((x ^ 2)⁻¹ * expNegInvGlue x) x
  refine ⟨_,(hasDerivAt_id' x).mul t,?_⟩
  --> ⊢ (1 * expNegInvGlue x + x * ((x ^ 2)⁻¹ * expNegInvGlue x)) ^ 2 ≤ 1
  rcases le_or_gt x 0 with h|h
  --> h : x ≤ 0
  · simp [expNegInvGlue.zero_of_nonpos h]
  --> h : 0 < x
  simp only [expNegInvGlue,if_neg h.not_ge]
  --> ⊢ (1 * Real.exp (-x⁻¹) + x * ((x ^ 2)⁻¹ * Real.exp (-x⁻¹))) ^ 2 ≤ 1
  apply pow_le_one₀ (by positivity)
  --> ⊢ 1 * Real.exp (-x⁻¹) + x * ((x ^ 2)⁻¹ * Real.exp (-x⁻¹)) ≤ 1
  calc _ = (x⁻¹+1)/Real.exp x⁻¹ := by rw [Real.exp_neg];field_simp;/-> ⊢ x + 1 = 1 + x -/ ring
    _ ≤ _ := (div_le_one (by positivity)).2 (Real.add_one_le_exp _)
lemma eev (j:J) (i k) : ee j i k=if j=(i,k) then 1 else 0 := by
  obtain ⟨a,b⟩:=j
  by_cases h:a=i <;> simp [ee,Pi.single_apply,h,eq_comm] <;> grind
lemma hc (x:X) (j i k) : HasDerivAt (fun t:ℝ=>(x+t•ee j) i k) (ee j i k) 0 := by
  simpa using ((hasDerivAt_id' (0:ℝ)).mul_const (ee j i k)).const_add (x i k)
def ZZ (B S:FS) (e:ℝ) (x:X) := ∑ p∈S×ˢ(B\S),Real.exp ((x p.2 1-x p.1 1)/e)
def GG (B:FS) (e:ℝ) (S:FS) (x:X) := e*pp (-Real.log (ZZ B S e x))
section
variable {B S:FS} {e:ℝ}
lemma zp (n:(S×ˢ(B\S)).Nonempty) (e x) : 0<ZZ B S e x := sum_pos (fun _ _=>Real.exp_pos _) n
lemma gs (n:(S×ˢ(B\S)).Nonempty) : Sm (GG B e S) :=
  contDiff_const.mul (pps.comp (ContDiff.log (by unfold ZZ;fun_prop) fun x=>(zp n e x).ne').neg)
lemma gd (n:(S×ˢ(B\S)).Nonempty) (e0:0<e) (x) : ∑ j,D (GG B e S) x j^2≤2 := by
  have z:=zp n e x
  --> z : 0 < ZZ B S e x
  let w (p:Fin 10×Fin 10):=Real.exp ((x p.2 1-x p.1 1)/e)
  obtain ⟨d,h,l⟩:=ppd (-Real.log (ZZ B S e x))
  --> d : ℝ;  h : HasDerivAt pp d (-Real.log (ZZ B S e x));  l : d ^ 2 ≤ 1
  have H j:D (GG B e S) x j^2≤(∑ p∈S×ˢ(B\S),w p*(ee j p.2 1-ee j p.1 1)^2)/ZZ B S e x := by
    let m:=∑ p∈S×ˢ(B\S),w p*(ee j p.2 1-ee j p.1 1)
    have a:HasDerivAt (fun t:ℝ=>ZZ B S e (x+t•ee j)) (m/e) 0 := by
      rw [sum_div]
      --> ⊢ HasDerivAt (fun t => ZZ B S e (x + t • ee j)) (∑ i ∈ S ×ˢ (B \ S), w i * ((ee j i.2).ofLp 1 - (ee j i.1).ofLp 1) / e) 0
      exact HasDerivAt.fun_sum fun p _=>(((hc x j p.2 1).fun_sub (hc x j p.1 1)).div_const e).exp.congr_deriv (by simp [w,mul_div_assoc])
    have b:=(hd (gs (e:=e) n) x j).unique ((h.comp_of_eq 0 (a.log (zp n _ _).ne').neg (by simp)).const_mul e)
    --> b : D (GG B e S) x j = e * (d * -(m / e / ZZ B S e (x + 0 • ee j)))
    have c:m^2≤ZZ B S e x*∑ p∈S×ˢ(B\S),w p*(ee j p.2 1-ee j p.1 1)^2 :=
      sum_sq_le_sum_mul_sum_of_sq_le_mul _ (f:=w) (fun _ _=>by positivity) (fun _ _=>by positivity) (fun _ _=>le_of_eq (by ring))
    calc _ = d^2*(m^2/ZZ B S e x^2) := by rw [b];simp only [zero_smul,add_zero];/-> ⊢ (e * (d * -(m / e / ZZ B S e x))) ^ 2 = d ^ 2 * (m ^ 2 / ZZ B S e x ^ 2) -/ field_simp
      _ ≤ m^2/ZZ B S e x^2 := mul_le_of_le_one_left (by positivity) l
      _ ≤ _ := by rw [div_le_div_iff₀ (by positivity) z];/-> ⊢ m ^ 2 * ZZ B S e x ≤ (∑ p ∈ S ×ˢ (B \ S), w p * ((ee j p.2).ofLp 1 - (ee j p.1).ofLp 1) ^ 2) * ZZ B S e x ^ 2 -/ nlinarith only [c,z]
  refine (sum_le_sum fun j _=>H j).trans ?_
  --> ⊢ ∑ i, (∑ p ∈ S ×ˢ (B \ S), w p * ((ee i p.2).ofLp 1 - (ee i p.1).ofLp 1) ^ 2) / ZZ B S e x ≤ 2
  rw [←sum_div,div_le_iff₀' z,sum_comm,ZZ,sum_mul]
  --> ⊢ ∑ y ∈ S ×ˢ (B \ S), ∑ x, w y * ((ee x y.2).ofLp 1 - (ee x y.1).ofLp 1) ^ 2 ≤ ∑ i ∈ S ×ˢ (B \ S), Real.exp (((x i.2).ofLp 1 - (x i.1).ofLp 1) / e) * 2
  refine sum_le_sum fun p q=>?_
  --> p : Fin 10 × Fin 10;  q : p ∈ S ×ˢ (B \ S)
  --> ⊢ ∑ x, w p * ((ee x p.2).ofLp 1 - (ee x p.1).ofLp 1) ^ 2 ≤ Real.exp (((x p.2).ofLp 1 - (x p.1).ofLp 1) / e) * 2
  have ne:p.1≠p.2 := by simp at q;/-> q : p.1 ∈ S ∧ p.2 ∈ B ∧ p.2 ∉ S -/ grind
  rw [←mul_sum];apply mul_le_mul_of_nonneg_left _ (Real.exp_pos _).le
  --> ⊢ ∑ i, ((ee i p.2).ofLp 1 - (ee i p.1).ofLp 1) ^ 2 ≤ 2
  norm_num [sub_sq,sum_add_distrib,eev,ne,ne.symm]
def II (B S:FS) (x:X) := {t:ℝ|B.filter (fun i=>t<x i 1)=S}
def gap (B S x) := volume.real (II B S x)
lemma ex (s:S⊆B) (n:(S×ˢ(B\S)).Nonempty) (x:X) : ∃ a∈S,∃ b∈B\S,(∀ i∈S,x a 1≤x i 1) ∧ (∀ i∈B\S,x i 1≤x b 1) ∧ gap B S x=max (x a 1-x b 1) 0 := by
  obtain ⟨a,A,p⟩:=S.exists_min_image (x · 1) n.fst
  --> a : Fin 10;  A : a ∈ S;  p : ∀ x' ∈ S, (x a).ofLp 1 ≤ (x x').ofLp 1
  obtain ⟨b,C,q⟩:=(B\S).exists_max_image (x · 1) n.snd
  --> b : Fin 10;  C : b ∈ B \ S;  q : ∀ x' ∈ B \ S, (x x').ofLp 1 ≤ (x b).ofLp 1
  refine ⟨a,A,b,C,p,q,?_⟩
  --> ⊢ gap B S x = max ((x a).ofLp 1 - (x b).ofLp 1) 0
  rw [←Real.volume_real_Ico,gap];congr 1;ext t
  --> t : ℝ  ⊢ t ∈ II B S x ↔ t ∈ Set.Ico ((x b).ofLp 1) ((x a).ofLp 1)
  simp only [II,Set.mem_setOf_eq,Set.mem_Ico,Finset.ext_iff,mem_filter]
  --> ⊢ (∀ (a : Fin 10), a ∈ B ∧ t < (x a).ofLp 1 ↔ a ∈ S) ↔ (x b).ofLp 1 ≤ t ∧ t < (x a).ofLp 1
  constructor
  --> ⊢ (∀ (a : Fin 10), a ∈ B ∧ t < (x a).ofLp 1 ↔ a ∈ S) → (x b).ofLp 1 ≤ t ∧ t < (x a).ofLp 1
  · intro h;have:=h a;have:=h b;/-> h : ∀ (a : Fin 10), a ∈ B ∧ t < (x a).ofLp 1 ↔ a ∈ S;  this✝ : a ∈ B ∧ t < (x a).ofLp 1 ↔ a ∈ S;  this : b ∈ B ∧ t < (x b).ofLp 1 ↔ b ∈ S -/ grind
  --> ⊢ (x b).ofLp 1 ≤ t ∧ t < (x a).ofLp 1 → ∀ (a : Fin 10), a ∈ B ∧ t < (x a).ofLp 1 ↔ a ∈ S
  · intro h i;have:=p i;have:=q i;have:=@s i;/-> h : (x b).ofLp 1 ≤ t ∧ t < (x a).ofLp 1;  i : Fin 10;  this✝¹ : i ∈ S → (x a).ofLp 1 ≤ (x i).ofLp 1;  this✝ : i ∈ B \ S → (x i).ofLp 1 ≤ (x b).ofLp 1;  this : i ∈ S → i ∈ B  ⊢ i ∈ B ∧ t < (x i).ofLp 1 ↔ i ∈ S -/ grind
lemma ga (s:S⊆B) (n:(S×ˢ(B\S)).Nonempty) (e0:0<e) (x) : GG B e S x≤gap B S x ∧ gap B S x≤GG B e S x+101*e := by
  obtain ⟨a,A,b,C,p,q,g⟩:=ex s n x
  --> a : Fin 10;  A : a ∈ S;  b : Fin 10;  C : b ∈ B \ S;  p : ∀ i ∈ S, (x a).ofLp 1 ≤ (x i).ofLp 1
  --> q : ∀ i ∈ B \ S, (x i).ofLp 1 ≤ (x b).ofLp 1;  g : gap B S x = max ((x a).ofLp 1 - (x b).ofLp 1) 0
  have z:=zp n e x
  --> z : 0 < ZZ B S e x
  let t:=(x b 1-x a 1)/e
  have T:x a 1-x b 1=e*(-t) := by dsimp [t];field_simp;/-> ⊢ (x a).ofLp 1 - (x b).ofLp 1 = -((x b).ofLp 1 - (x a).ofLp 1) -/ ring
  have l:t≤Real.log (ZZ B S e x) := (Real.le_log_iff_exp_le z).2 (single_le_sum (f:=fun p:Fin 10×Fin 10=>Real.exp ((x p.2 1-x p.1 1)/e)) (fun _ _=>by positivity) (mk_mem_product A C))
  have u:Real.log (ZZ B S e x)≤100+t := by
    rw [Real.log_le_iff_le_exp z,Real.exp_add]
    --> ⊢ ZZ B S e x ≤ Real.exp 100 * Real.exp t
    refine (sum_le_card_nsmul _ _ (Real.exp t) fun i h=>?_).trans ?_
    --> i : Fin 10 × Fin 10;  h : i ∈ S ×ˢ (B \ S)
    --> ⊢ Real.exp (((x i.2).ofLp 1 - (x i.1).ofLp 1) / e) ≤ Real.exp t
    · have:=p _ (mem_product.1 h).1;have:=q _ (mem_product.1 h).2
      --> this✝ : (x a).ofLp 1 ≤ (x i.1).ofLp 1;  this : (x i.2).ofLp 1 ≤ (x b).ofLp 1
      dsimp [t];/-> ⊢ Real.exp (((x i.2).ofLp 1 - (x i.1).ofLp 1) / e) ≤ Real.exp (((x b).ofLp 1 - (x a).ofLp 1) / e) -/ gcongr
    --> ⊢ #(S ×ˢ (B \ S)) • Real.exp t ≤ Real.exp 100 * Real.exp t
    · have:((S×ˢ(B\S)).card:ℝ)≤100 := by exact_mod_cast card_le_univ (S×ˢ(B\S))
      rw [nsmul_eq_mul];gcongr;/-> ⊢ ↑(#(S ×ˢ (B \ S))) ≤ Real.exp 100 -/ linarith [Real.add_one_le_exp 100]
  obtain ⟨h1,h2,h3⟩:=ppb (-Real.log (ZZ B S e x))
  --> h1 : 0 ≤ pp (-Real.log (ZZ B S e x));  h2 : -Real.log (ZZ B S e x) - 1 ≤ pp (-Real.log (ZZ B S e x))
  --> h3 : pp (-Real.log (ZZ B S e x)) ≤ max (-Real.log (ZZ B S e x)) 0
  rw [g,T,GG];constructor
  --> ⊢ e * pp (-Real.log (ZZ B S e x)) ≤ max (e * -t) 0
  · calc _ ≤ e*max (-t) 0 := by gcongr;/-> ⊢ pp (-Real.log (ZZ B S e x)) ≤ max (-t) 0 -/ exact h3.trans (by gcongr)
      _ = _ := by rw [mul_max_of_nonneg _ _ e0.le,mul_zero]
  --> ⊢ max (e * -t) 0 ≤ e * pp (-Real.log (ZZ B S e x)) + 101 * e
  · apply max_le <;> nlinarith
def ind (S:FS) (i:Fin 10) : ℝ := if i∈S then 1 else 0
lemma cake1 (x:X) {i j} (p:i∈B) (q:j∈B) : ∑ S∈B.powerset,gap B S x*(ind S i*(1-ind S j))=max (x i 1-x j 1) 0 := by
  let P:=B.powerset.filter fun S=>i∈S ∧ j∉S
  let F (t:ℝ):=B.filter fun i=>t<x i 1
  have E:F⁻¹' P=Set.Ico (x j 1) (x i 1) := by ext t;/-> t : ℝ  ⊢ t ∈ F ⁻¹' ↑P ↔ t ∈ Set.Ico ((x j).ofLp 1) ((x i).ofLp 1) -/ simp [F,P,p,q,and_comm]
  have:=sum_measureReal_preimage_singleton (μ:=volume) P (f:=F) (fun S _=>by
    --> S : Finset (Fin 10);  x✝ : S ∈ P  ⊢ MeasurableSet (F ⁻¹' {S})
    change MeasurableSet {t|F t=S}
    simp only [F,Finset.ext_iff,mem_filter];measurability) (fun S h=>measure_ne_top_of_subset (s:=F⁻¹' P) (Set.preimage_mono (by simpa using h)) (by simp [E]))
  --> this : ∑ b ∈ P, volume.real (F ⁻¹' {b}) = volume.real (F ⁻¹' ↑P)
  rw [E,Real.volume_real_Ico] at this
  --> this : ∑ b ∈ P, volume.real (F ⁻¹' {b}) = max ((x i).ofLp 1 - (x j).ofLp 1) 0
  rw [←this,sum_filter];refine sum_congr rfl fun S _=>?_
  --> S : Finset (Fin 10);  x✝ : S ∈ powerset B
  --> ⊢ gap B S x * (ind S i * (1 - ind S j)) = if i ∈ S ∧ j ∉ S then volume.real (F ⁻¹' {S}) else 0
  change _=if _ then gap B S x else 0
  --> ⊢ gap B S x * (ind S i * (1 - ind S j)) = if i ∈ S ∧ j ∉ S then gap B S x else 0
  by_cases a:i∈S <;> by_cases b:j∈S <;> simp [ind,a,b]
lemma cake (c:B.card=5) (x:X) (i) : ∑ S∈B.powerset,gap B S x*(ind S i-S.card/5*ind B i)=(x i 1-(∑ j∈B,x j 1)/5)*ind B i := by
  by_cases p:i∈B
  swap
  --> p : i ∉ B
  · rw [sum_eq_zero];/-> ⊢ 0 = ((x i).ofLp 1 - (∑ j ∈ B, (x j).ofLp 1) / 5) * ind B i -/ simp [ind,p]
    --> ⊢ ∀ x_1 ∈ powerset B, gap B x_1 x * (ind x_1 i - ↑(#x_1) / 5 * ind B i) = 0
    intro S s;have:i∉S:=fun h=>p (mem_powerset.1 s h)
    --> S : Finset (Fin 10);  s : S ∈ powerset B  ⊢ gap B S x * (ind S i - ↑(#S) / 5 * ind B i) = 0
    simp [ind,p,this]
  --> p : i ∈ B
  have H j (q:j∈B):∑ S∈B.powerset,gap B S x*(ind S i-ind S j)=x i 1-x j 1 := by
    rw [←max_zero_sub_max_neg_zero_eq_self (x i 1-x j 1),neg_sub,←cake1 x p q,←cake1 x q p,←sum_sub_distrib]
    --> ⊢ … = ∑ x_1 ∈ powerset B, (gap B x_1 x * (ind x_1 i * (1 - ind x_1 j)) - gap B x_1 x * (ind x_1 j * (1 - ind x_1 i)))
    exact sum_congr rfl fun _ _=>by ring
  have t:=sum_congr rfl H
  --> t : ∑ x_1 ∈ B, ∑ S ∈ powerset B, gap B S x * (ind S i - ind S x_1) = ∑ x_1 ∈ B, ((x i).ofLp 1 - (x x_1).ofLp 1)
  have o:ind B i=1:=if_pos p
  rw [sum_comm,sum_congr rfl (g:=fun S=>5*(gap B S x*(ind S i-S.card/5*ind B i))),←mul_sum,sum_sub_distrib,sum_const,c] at t
  --> t : 5 * ∑ i_1 ∈ powerset B, gap B i_1 x * (ind i_1 i - ↑(#i_1) / 5 * ind B i) = 5 • (x i).ofLp 1 - ∑ x_1 ∈ B, (x x_1).ofLp 1
  · simp only [o,nsmul_eq_mul] at t ⊢;push_cast at t;/-> t : 5 * ∑ x_1 ∈ powerset B, gap B x_1 x * (ind x_1 i - ↑(#x_1) / 5 * 1) = 5 * (x i).ofLp 1 - ∑ x_1 ∈ B, (x x_1).ofLp 1  ⊢ ∑ x_1 ∈ powerset B, gap B x_1 x * (ind x_1 i - ↑(#x_1) / 5 * 1) = ((x i).ofLp 1 - (∑ x_1 ∈ B, (x x_1).ofLp 1) / 5) * 1 -/ linarith
  --> t : ∑ y ∈ powerset B, ∑ x_1 ∈ B, gap B y x * (ind y i - ind y x_1) = ∑ x_1 ∈ B, ((x i).ofLp 1 - (x x_1).ofLp 1)
  --> ⊢ ∀ x_1 ∈ powerset B, ∑ x_2 ∈ B, gap B x_1 x * (ind x_1 i - ind x_1 x_2) = 5 * (gap B x_1 x * (ind x_1 i - ↑(#x_1) / 5 * ind B i))
  intro S s
  --> S : FS;  s : S ∈ powerset B
  --> ⊢ ∑ x_1 ∈ B, gap B S x * (ind S i - ind S x_1) = 5 * (gap B S x * (ind S i - ↑(#S) / 5 * ind B i))
  have:∑ j∈B,ind S j=S.card := by simp [ind,inter_eq_right.2 (mem_powerset.1 s)]
  rw [←mul_sum,sum_sub_distrib,this,sum_const,c,o];/-> ⊢ gap B S x * (5 • ind S i - ↑(#S)) = 5 * (gap B S x * (ind S i - ↑(#S) / 5 * 1)) -/ ring
def tot (S:FS) (k:Fin 3) (x:X) := ∑ i∈S,x i k
@[fun_prop] lemma ts (S k) : Sm (tot S k) := by unfold tot;/-> ⊢ ContDiff ℝ ↑⊤ fun x => ∑ i ∈ S, (x i).ofLp k -/ fun_prop
def ax (k:Fin 3) (j:J) : ℝ := if j.2=k then 1 else 0
lemma td (S k x j) : HasDerivAt (fun t:ℝ=>tot S k (x+t•ee j)) (ind S j.1*ax k j) 0 := by
  refine (HasDerivAt.fun_sum fun i _=>hc x j i k).congr_deriv ?_
  --> ⊢ ∑ i ∈ S, (ee j i).ofLp k = ind S j.1 * ax k j
  by_cases h:j.2=k <;> simp [eev,Prod.ext_iff,ind,ax,h]
def Bl (B:FS) := ∀ i j:Fin 10,(i.val<5 ↔ j.val<5) → B.map (Equiv.swap i j).toEmbedding=B
lemma ty (h:Bl B) (k) : Sy (tot B k) := fun i j e x=>by
  --> ⊢ tot B k (x ∘ ⇑(Equiv.swap i j)) = tot B k x
  conv_rhs => rw [←h i j e,tot,sum_map]
  --> ⊢ tot B k (x ∘ ⇑(Equiv.swap i j)) = ∑ x_1 ∈ B, (x ((Equiv.toEmbedding (Equiv.swap i j)) x_1)).ofLp k
  rfl
lemma layer (h:Bl B) (c:B.card=5) (s:ℝ) (s1:s^2=1) (k:ℕ) (l:ℝ) (o:0<k ∧ k<5 ∧ 0<l) :
 Ap K (fun x j=>0.017*s*ax 0 j*∑ S∈B.powersetCard k,gap B S x*(ind S j.1-S.card/5*ind B j.1)) (0.500001*(0.068/l)*(0.375001*2+0.375001*(l^2*(k-k^2/5)))) := by
  obtain ⟨k0,k5,l0⟩:=o
  --> k0 : 0 < k;  k5 : k < 5;  l0 : 0 < l
  intro E E0
  --> E : ℝ;  E0 : E > 0
  --> ⊢ ∃ b, (Ach K b fun x => 0.500001 * (68e-3 / l) * …) ∧ ∀ x ∈ K, ∀ (j : J), |b x j - (fun x j => 17e-3 * s * ax 0 j * ∑ S ∈ powersetCard k B, gap B S x * (ind S j.1 - ↑(#S) / 5 * ind B j.1)) x j| ≤ E
  obtain ⟨e,e0,rfl⟩:∃ e:ℝ,0<e ∧ E=200*e := ⟨E/200,by positivity,by ring⟩
  --> ⊢ ∃ b, … ∧ ∀ x ∈ K, ∀ (j : J), … ≤ 200 * e
  set P:=B.powersetCard k
  --> ⊢ ∃ b, … ∧ ∀ x ∈ K, ∀ (j : J), |b x j - (fun x j => 17e-3 * s * ax 0 j * ∑ S ∈ P, …) x j| ≤ 200 * e
  have sb {S} (p:S∈P):=(mem_powersetCard.1 p).1
  --> sb : ∀ {S : Finset (Fin 10)}, S ∈ P → S ⊆ B
  have cd {S} (p:S∈P):=(mem_powersetCard.1 p).2
  --> cd : ∀ {S : Finset (Fin 10)}, S ∈ P → #S = k
  have ne {S} (p:S∈P):(S×ˢ(B\S)).Nonempty := Nonempty.product (card_pos.1 (by rwa [cd p])) (card_pos.1 (by rw [card_sdiff_of_subset (sb p),cd p];/-> S : Finset (Fin 10);  p : S ∈ P  ⊢ 0 < #B - k -/ omega))
  have g0 S x:0≤GG B e S x := mul_nonneg e0.le (ppb _).1
  have un x:∃ T∈P,∀ S∈P,S≠T → gap B S x=0 := by
    by_cases! z:∀ S∈P,gap B S x=0
    --> z : ∀ S ∈ P, gap B S x = 0
    · obtain ⟨T,t⟩:P.Nonempty:=powersetCard_nonempty.2 (by omega)
      exact ⟨T,t,fun S p _=>z S p⟩
    --> z : ∃ S ∈ P, gap B S x ≠ 0
    obtain ⟨T,t,z⟩:=z
    --> T : Finset (Fin 10);  t : T ∈ P;  z : gap B T x ≠ 0
    refine ⟨T,t,fun S p n=>?_⟩
    --> S : Finset (Fin 10);  p : S ∈ P;  n : S ≠ T
    obtain ⟨i,i1,i2⟩:=not_subset.1 fun q:S⊆T=>n (eq_of_subset_of_card_le q (by rw [cd p,cd t]))
    --> i : Fin 10;  i1 : i ∈ S;  i2 : i ∉ T
    obtain ⟨j,j1,j2⟩:=not_subset.1 fun q:T⊆S=>n (eq_of_subset_of_card_le q (by rw [cd p,cd t])).symm
    --> j : Fin 10;  j1 : j ∈ T;  j2 : j ∉ S
    obtain ⟨a,_,b,_,u,v,g⟩:=ex (sb p) (ne p) x
    --> a : Fin 10;  left✝¹ : a ∈ S;  b : Fin 10;  left✝ : b ∈ B \ S
    --> u : ∀ i ∈ S, (x a).ofLp 1 ≤ (x i).ofLp 1;  v : ∀ i ∈ B \ S, (x i).ofLp 1 ≤ (x b).ofLp 1
    --> g : gap B S x = max ((x a).ofLp 1 - (x b).ofLp 1) 0
    obtain ⟨a',_,b',_,u',v',g'⟩:=ex (sb t) (ne t) x
    --> a' : Fin 10;  left✝¹ : a' ∈ T;  b' : Fin 10;  left✝ : b' ∈ B \ T
    --> u' : ∀ i ∈ T, (x a').ofLp 1 ≤ (x i).ofLp 1;  v' : ∀ i ∈ B \ T, (x i).ofLp 1 ≤ (x b').ofLp 1
    --> g' : gap B T x = max ((x a').ofLp 1 - (x b').ofLp 1) 0
    simp [g'] at z
    --> z : (x b').ofLp 1 < (x a').ofLp 1
    rw [g,max_eq_right]
    --> ⊢ (x a).ofLp 1 - (x b).ofLp 1 ≤ 0
    linarith [u i i1,u' j j1,v j (mem_sdiff.2 ⟨sb t j1,j2⟩),v' i (mem_sdiff.2 ⟨sb p i1,i2⟩)]
  choose T tp tz using un
  --> T : X → Finset (Fin 10);  tp : ∀ (x : X), T x ∈ P;  tz : ∀ (x : X), ∀ S ∈ P, S ≠ T x → gap B S x = 0
  let U S x:=l*s*(tot S 0 x-k/5*tot B 0 x)
  have su S:Sm (U S) := by fun_prop
  have du S x j:D (U S) x j=l*s*(ax 0 j*(ind S j.1-k/5*ind B j.1)) := ((hd (su S) x j).unique (((td S 0 x j).sub ((td B 0 x j).const_mul ((k:ℝ)/5))).const_mul (l*s))).trans (by ring)
  obtain ⟨a,A,H⟩:=cone (K:=K) P (GG B e) U (0.068/l) (l^2*(k-k^2/5)) e (by positivity) e0 (fun S p=>gs (ne p)) su g0 (fun F i j q x=>by
    --> F : ℝ → ℝ → ℂ;  i j : Fin 10;  q : ↑i < 5 ↔ ↑j < 5;  x : X
    --> ⊢ (fun x => ∑ S ∈ P, F (GG B e S x) (U S x)) (x ∘ ⇑(Equiv.swap i j)) = (fun x => ∑ S ∈ P, F (GG B e S x) (U S x)) x
    dsimp only
    --> ⊢ ∑ S ∈ P, F (GG B e S (x ∘ ⇑(Equiv.swap i j))) (U S (x ∘ ⇑(Equiv.swap i j))) = ∑ S ∈ P, F (GG B e S x) (U S x)
    have m:P=P.map (mapEmbedding (Equiv.swap i j).toEmbedding).toEmbedding := by rw [←powersetCard_map,h i j q]
    conv_rhs => rw [m,sum_map]
    --> ⊢ … = ∑ x_1 ∈ P, F (GG B e ((mapEmbedding (Equiv.toEmbedding (Equiv.swap i j))).toEmbedding x_1) x) (U ((mapEmbedding (Equiv.toEmbedding (Equiv.swap i j))).toEmbedding x_1) x)
    refine sum_congr rfl fun S _=>?_
    --> S : FS;  x✝ : S ∈ P  ⊢ … = F (GG B e (… S) x) (U (… S) x)
    change _=F (GG B e (S.map _) x) (U (S.map _) x)
    --> ⊢ … = F (GG B e (Finset.map … S) x) (U (Finset.map … S) x)
    congr 1
    --> ⊢ GG B e S (x ∘ ⇑(Equiv.swap i j)) = GG B e (Finset.map (Equiv.toEmbedding (Equiv.swap i j)) S) x
    · conv_rhs => rw [←h i j q]
      --> ⊢ GG B e S (x ∘ ⇑(Equiv.swap i j)) = GG (Finset.map … B) e (Finset.map (Equiv.toEmbedding (Equiv.swap i j)) S) x
      simp only [GG,ZZ,sum_product,←Finset.map_sdiff,sum_map];/-> ⊢ e * pp (-Real.log (∑ x_1 ∈ S, ∑ x_2 ∈ B \ S, Real.exp ((((x ∘ ⇑(Equiv.swap i j)) x_2).ofLp 1 - ((x ∘ ⇑(Equiv.swap i j)) x_1).ofLp 1) / e))) = e * pp (-Real.log (∑ x_1 ∈ S, ∑ x_2 ∈ B \ S, Real.exp (((x (… x_2)).ofLp 1 - (x (… x_1)).ofLp 1) / e))) -/ rfl
    --> ⊢ U S (x ∘ ⇑(Equiv.swap i j)) = U (Finset.map (Equiv.toEmbedding (Equiv.swap i j)) S) x
    · simp only [U,ty h 0 i j q];simp only [tot,sum_map];rfl) (fun S p=>gd (ne p) e0) (fun S p x=>by
    --> S : FS;  p : S ∈ P;  x : X  ⊢ ∑ j, D (U S) x j ^ 2 ≤ l ^ 2 * (↑k - ↑k ^ 2 / 5)
    have t i:∑ m,D (U S) x (i,m)^2=l^2*((1-2*k/5)*ind S i+k^2/25*ind B i) := by
      simp only [du,mul_pow,s1,Fin.sum_univ_three]
      --> ⊢ l ^ 2 * 1 * (ax 0 (i, 0) ^ 2 * (ind S i - ↑k / 5 * ind B i) ^ 2) + l ^ 2 * 1 * (ax 0 (i, 1) ^ 2 * (ind S i - ↑k / 5 * ind B i) ^ 2) + l ^ 2 * 1 * (ax 0 (i, 2) ^ 2 * (ind S i - ↑k / 5 * ind B i) ^ 2) = …
      by_cases a:i∈S
      --> a : i ∈ S
      · simp [ax,ind,a,sb p a,-mul_eq_mul_left_iff];/-> ⊢ l ^ 2 * (1 - ↑k / 5) ^ 2 = l ^ 2 * (1 - 2 * ↑k / 5 + ↑k ^ 2 / 25) -/ ring
      --> a : i ∉ S
      · by_cases b:i∈B <;> simp [ax,ind,a,b,-mul_eq_mul_left_iff];/-> b : i ∈ B  ⊢ l ^ 2 * (↑k / 5) ^ 2 = l ^ 2 * (↑k ^ 2 / 25) -/ ring
    have u S:∑ i,ind S i=S.card := by simp [ind]
    simp only [Fintype.sum_prod_type,t,←mul_sum,sum_add_distrib,u,c,cd p];push_cast;linarith) T tp (fun x S p n=>le_antisymm ((ga (sb p) (ne p) e0 x).1.trans (tz x S p n).le) (g0 _ _))
  --> a : X → J → ℝ
  --> A : Ach K a fun x => 0.500001 * (68e-3 / l) * (0.375001 * 2 + 0.375001 * (l ^ 2 * (↑k - ↑k ^ 2 / 5)))
  --> H : ∀ x ∈ K, ∃ m, |m - GG B e (T x) x / 4| ≤ e ∧ ∀ (j : J), a x j = 68e-3 / l * m * D (U (T x)) x j
  refine ⟨a,A,fun x q j=>?_⟩
  --> x : X;  q : x ∈ K;  j : J  ⊢ |a x j - …| ≤ 200 * e
  obtain ⟨m,M,v⟩:=H x q
  --> m : ℝ;  M : |m - GG B e (T x) x / 4| ≤ e;  v : ∀ (j : J), a x j = 68e-3 / l * m * D (U (T x)) x j
  dsimp only
  --> ⊢ |a x j - 17e-3 * s * ax 0 j * ∑ S ∈ P, gap B S x * (ind S j.1 - ↑(#S) / 5 * ind B j.1)| ≤ 200 * e
  rw [v,du,sum_eq_single_of_mem _ (tp x) fun S p n=>by simp [tz x S p n],cd (tp x)]
  --> ⊢ |68e-3 / l * m * (l * s * (ax 0 j * (ind (T x) j.1 - ↑k / 5 * ind B j.1))) - 17e-3 * s * ax 0 j * (gap B (T x) x * (ind (T x) j.1 - ↑k / 5 * ind B j.1))| ≤ 200 * e
  have g:=ga (sb (tp x)) (ne (tp x)) e0 x
  --> g : GG B e (T x) x ≤ gap B (T x) x ∧ gap B (T x) x ≤ GG B e (T x) x + 101 * e
  have k1:(k:ℝ)<5 := by exact_mod_cast k5
  have k2:(0:ℝ)≤k := by positivity
  calc _ = |s| * |ax 0 j| * |ind (T x) j.1-k/5*ind B j.1| * |0.068*m-0.017*gap B (T x) x| := by
        simp only [←abs_mul];congr 1;/-> ⊢ … = s * ax 0 j * (ind (T x) j.1 - ↑k / 5 * ind B j.1) * (68e-3 * m - 17e-3 * gap B (T x) x) -/ field_simp
    _ ≤ 1*1*1*(200*e) := by
        gcongr
        --> ⊢ |s| ≤ 1
        · exact (sq_le_one_iff_abs_le_one s).1 s1.le
        --> ⊢ |ax 0 j| ≤ 1
        · unfold ax;/-> ⊢ |if j.2 = 0 then 1 else 0| ≤ 1 -/ split_ifs <;> simp
        --> ⊢ |ind (T x) j.1 - ↑k / 5 * ind B j.1| ≤ 1
        · unfold ind;rw [abs_le];/-> ⊢ (-1 ≤ (if j.1 ∈ T x then 1 else 0) - ↑k / 5 * if j.1 ∈ B then 1 else 0) ∧ ((if j.1 ∈ T x then 1 else 0) - ↑k / 5 * if j.1 ∈ B then 1 else 0) ≤ 1 -/ split_ifs <;> constructor <;> linarith
        --> ⊢ |68e-3 * m - 17e-3 * gap B (T x) x| ≤ 200 * e
        · rw [abs_le] at M ⊢;/-> M : -e ≤ m - GG B e (T x) x / 4 ∧ m - GG B e (T x) x / 4 ≤ e  ⊢ -(200 * e) ≤ 68e-3 * m - 17e-3 * gap B (T x) x ∧ 68e-3 * m - 17e-3 * gap B (T x) x ≤ 200 * e -/ constructor <;> linarith
    _ = _ := by ring
lemma cm (h:Bl B) (c:B.card=5) (s:ℝ) (s1:s^2=1) : Ap K (fun x j=>0.0034*s*ax 0 j*tot B 1 x*ind B j.1) 0.00850002 := by
  let w x:ℂ:=tot B 1 x+(s*tot B 0 x:ℝ)*Complex.I
  let u x:=0.0017*s*(tot B 0 x*tot B 1 x)
  have sw:Sm w := by fun_prop
  have su:Sm u := by fun_prop
  have d x j:=(hd sw x j).unique ((td B 1 x j).ofReal_comp.add (((td B 0 x j).const_mul s).ofReal_comp.mul_const Complex.I))
  --> d : ∀ (x : X) (j : J), D w x j = ↑(ind B j.1 * ax 1 j) + ↑(s * (ind B j.1 * ax 0 j)) * Complex.I
  have e x j:=(hd su x j).unique (((td B 0 x j).mul (td B 1 x j)).const_mul (0.0017*s))
  --> e : ∀ (x : X) (j : J), D u x j = 17e-4 * s * (ind B j.1 * ax 0 j * tot B 1 (x + 0 • ee j) + tot B 0 (x + 0 • ee j) * (ind B j.1 * ax 1 j))
  refine (((osc sw (fun i j q x=>by simp only [w,ty h _ i j q]) 0.0017 (by norm_num)).mono (d:=0.00850002) fun x _=>?_).ap.add (gau su fun i j q x=>by simp only [u,ty h _ i j q]).ap).eq (fun x j=>?_) (by simp)
  --> x : X;  x✝ : x ∈ K  ⊢ 0.500001 * (17e-4 * ∑ j, ‖D w x j‖ ^ 2) ≤ 850002e-8
  · simp only [d,Complex.sq_norm,Complex.normSq_add_mul_I,mul_pow,s1,Fintype.sum_prod_type,sum_add_distrib]
    --> ⊢ 0.500001 * (17e-4 * (∑ x, ∑ x_1, ind B x ^ 2 * ax 1 (x, x_1) ^ 2 + ∑ x, ∑ x_1, 1 * (ind B x ^ 2 * ax 0 (x, x_1) ^ 2))) ≤ 850002e-8
    simp [ax,ind,c];/-> ⊢ 0.500001 * (17e-4 * (5 + 5)) ≤ 850002e-8 -/ norm_num
  --> x : X;  j : J  ⊢ 17e-4 * cr (w x) (D w x j) + D u x j = 34e-4 * s * ax 0 j * tot B 1 x * ind B j.1
  · rw [d,e];simp only [cr,w,Complex.mul_re,Complex.mul_im,Complex.add_re,Complex.add_im,Complex.ofReal_re,Complex.ofReal_im,Complex.I_re,Complex.I_im,zero_smul,add_zero];/-> ⊢ 17e-4 * ((tot B 1 x + (s * tot B 0 x * 0 - 0 * 1)) * (0 + (s * (ind B j.1 * ax 0 j) * 1 + 0 * 0)) - (0 + (s * tot B 0 x * 1 + 0 * 0)) * (ind B j.1 * ax 1 j + (s * (ind B j.1 * ax 0 j) * 0 - 0 * 1))) + 17e-4 * s * (ind B j.1 * ax 0 j * tot B 1 x + tot B 0 x * (ind B j.1 * ax 1 j)) = … -/ ring
lemma block (h:Bl B) (c:B.card=5) (s:ℝ) (s1:s^2=1) : Ap K (fun x j=>0.017*s*ax 0 j*x j.1 1*ind B j.1) 0.1520201 := by
  have L:=layer (K:=K) h c s s1
  --> L : ∀ (k : ℕ) (l : ℝ), 0 < k ∧ k < 5 ∧ 0 < l → Ap K (fun x j => 17e-3 * s * ax 0 j * ∑ S ∈ powersetCard k B, gap B S x * (ind S j.1 - ↑(#S) / 5 * ind B j.1)) (0.500001 * (68e-3 / l) * (0.375001 * 2 + 0.375001 * (l ^ 2 * (↑k - ↑k ^ 2 / 5))))
  refine (((((L 1 1.581 (by norm_num)).add (L 2 1.291 (by norm_num))).add (L 3 1.291 (by norm_num))).add (L 4 1.581 (by norm_num))).add (cm h c s s1)).eq (fun x j=>?_) (by norm_num)
  --> x : X;  j : J  ⊢ (long)
  have t:=cake c x j.1
  --> t : ∑ S ∈ powerset B, gap B S x * (ind S j.1 - ↑(#S) / 5 * ind B j.1) = ((x j.1).ofLp 1 - (∑ j ∈ B, (x j).ofLp 1) / 5) * ind B j.1
  --> ⊢ (long)
  have p:B.powersetCard 5={B} := c ▸ powersetCard_self B
  have z:ind ∅ j.1=0 := by simp [ind]
  simp only [sum_powerset,c,sum_range_succ,sum_range_zero,p,powersetCard_zero,sum_singleton,z,card_empty,Nat.cast_zero,Nat.cast_ofNat] at t
  --> t : 0 + gap B ∅ x * (0 - 0 / 5 * ind B j.1) + ∑ S ∈ powersetCard 1 B, … + ∑ S ∈ powersetCard 2 B, gap B S x * (ind S j.1 - ↑(#S) / 5 * ind B j.1) + ∑ S ∈ powersetCard 3 B, gap B S x * (ind S j.1 - ↑(#S) / 5 * ind B j.1) + ∑ S ∈ powersetCard 4 B, gap B S x * (ind S j.1 - ↑(#S) / 5 * ind B j.1) + gap B B x * (ind B j.1 - 5 / 5 * ind B j.1) = ((x j.1).ofLp 1 - (∑ x_1 ∈ B, (x x_1).ofLp 1) / 5) * ind B j.1
  --> ⊢ (long)
  unfold tot
  linear_combination 0.017*s*ax 0 j*t
end
def AA (x:X) (j:J) : ℝ := (!₂[-0.017*x j.1 1/2,0.017*x j.1 0/2,0]:Space) j.2
lemma full (s:ℝ) (s1:s^2=1) (K) : Ap K (s•AA) 0.3040402 := by
  let u (x:X):=0.0085*s*∑ i,x i 0*x i 1
  have su:Sm u := by fun_prop
  have g:=gau (K:=K) su fun i j _ x=>congrArg (0.0085*s*·) (Equiv.sum_comp (Equiv.swap i j) fun i=>x i 0*x i 1)
  --> g : Ach K (D u) fun x => 0
  refine (((block (B:={0,1,2,3,4}) (by unfold Bl;decide +kernel) rfl (-s) (by linarith)).add (block (B:={0,1,2,3,4}ᶜ) (by unfold Bl;decide +kernel) rfl (-s) (by linarith))).add g.ap).eq (fun x j=>?_) (by norm_num)
  --> x : X;  j : J
  --> ⊢ 17e-3 * -s * ax 0 j * (x j.1).ofLp 1 * ind {0, 1, 2, 3, 4} j.1 + 17e-3 * -s * ax 0 j * (x j.1).ofLp 1 * ind {0, 1, 2, 3, 4}ᶜ j.1 + D u x j = (s • AA) x j
  have o (S:FS) i:ind Sᶜ i=1-ind S i := by by_cases h:i∈S <;> simp [ind,h]
  rw [o,(hd su x j).unique ((HasDerivAt.fun_sum fun i _=>(hc x j i 0).fun_mul (hc x j i 1)).const_mul (0.0085*s))]
  --> ⊢ … + … * (1 - ind {0, 1, 2, 3, 4} j.1) + 85e-4 * s * ∑ i, ((ee j i).ofLp 0 * ((x + 0 • ee j) i).ofLp 1 + ((x + 0 • ee j) i).ofLp 0 * (ee j i).ofLp 1) = (s • AA) x j
  obtain ⟨i,k⟩:=j
  --> i : Fin 10;  k : Fin 3
  --> ⊢ 17e-3 * -s * ax 0 (i, k) * (x (i, k).1).ofLp 1 * ind {0, 1, 2, 3, 4} (i, k).1 + 17e-3 * -s * ax 0 (i, k) * (x (i, k).1).ofLp 1 * (1 - ind {0, 1, 2, 3, 4} (i, k).1) + 85e-4 * s * ∑ i_1, ((ee (i, k) i_1).ofLp 0 * ((x + 0 • ee (i, k)) i_1).ofLp 1 + ((x + 0 • ee (i, k)) i_1).ofLp 0 * (ee (i, k) i_1).ofLp 1) = (s • AA) x (i, k)
  fin_cases k <;> simp [AA,ax,eev] <;> ring
lemma infs (S T:Set ℝ) (c:ℝ) (c0:0≤c) (h:∀ E∈lowerBounds S,E-c∈lowerBounds T) (g:∀ E∈lowerBounds T,E-c∈lowerBounds S) : sInf S-c≤ sInf T := by
  rcases T.eq_empty_or_nonempty with rfl|n
  · have:S=∅ := Set.eq_empty_of_forall_notMem fun x p=>by have:=g (x+c+1) (by simp) p;linarith
    simpa [this]
  by_cases b:BddBelow S
  · exact le_csInf n (h _ fun x p=>csInf_le b p)
  rw [Real.sInf_of_not_bddBelow b,Real.sInf_of_not_bddBelow fun ⟨E,e⟩=>b ⟨_,g E e⟩];linarith
theorem main : Facts → Claim (-0.3040402) ∧ ¬Claim (0.304040201) := by
  intro _
  --> a✝ : Facts
  let T:={E|∃ f,Ok f ∧ ∫ x,‖f x‖^2=1 ∧ E=En AA f}
  let S:=mol.energy '' {u|mol.IsState u}
  have q:quantity=sInf T-sInf S := by
    unfold quantity energyInField
    --> ⊢ ((molecule 10 5 nuclei).magneticEnergy fun r => !₂[-17e-3 * r.ofLp 1 / 2, 17e-3 * r.ofLp 0 / 2, 0]) + 17e-3 * (↑5 - ↑10 / 2) - (molecule 10 5 nuclei).groundEnergy = sInf T - sInf S
    rw [show ((5:ℕ):ℝ)-((10:ℕ):ℝ)/2=0 by norm_num,mul_zero,add_zero]
    --> ⊢ … - (molecule 10 5 nuclei).groundEnergy = sInf T - sInf S
    congr 1
    --> ⊢ ((molecule 10 5 nuclei).magneticEnergy fun r => !₂[-17e-3 * r.ofLp 1 / 2, 17e-3 * r.ofLp 0 / 2, 0]) = sInf T
    simp only [Particles.magneticEnergy,T,Ok,En,kin,and_assoc,Fintype.sum_prod_type,D,ee,AA,V,mol,molecule,mul_one]
  have t E:E∈lowerBounds T ↔ Lo AA E := ⟨fun h f o n=>h ⟨f,o,n,rfl⟩,fun h _ ⟨f,o,n,e⟩=>e ▸ h f o n⟩
  have c:Continuous AA := continuous_pi fun ⟨i,k⟩=>by fin_cases k <;> simp [AA] <;> fun_prop
  have h E (l:E∈lowerBounds S):E-0.3040402∈lowerBounds T := (t _).2 (by
    --> E : ℝ;  l : E ∈ lowerBounds S  ⊢ Lo AA (E - 0.3040402)
    simpa using ((lor E).1 l).go continuous_const (c.const_smul (1:ℝ)) (full 1 (by norm_num)) (by norm_num))
  have g E (l:E∈lowerBounds T):E-0.3040402∈lowerBounds S := (lor _).2 (by
    --> E : ℝ;  l : E ∈ lowerBounds T  ⊢ Lo 0 (E - 0.3040402)
    simpa using ((t E).1 l).go c (c.const_smul (-1:ℝ)) (full (-1) (by norm_num)) (by norm_num))
  have:=infs S T _ (by norm_num) h g
  --> this : sInf S - 0.3040402 ≤ sInf T
  have:=infs T S _ (by norm_num) g h
  --> this : sInf T - 0.3040402 ≤ sInf S
  unfold Claim;/-> ⊢ -0.3040402 ≤ quantity ∧ ¬0.304040201 ≤ quantity -/ constructor <;> linarith
end
```
